# Energy of LiN⁶⁺ with its nuclei 2.1 bohr apart: bounds proved in Lean

## Problem

I want rigorous lower and upper bounds on the ground-state energy of LiN⁶⁺ with its nuclei 2.1 bohr apart, in hartree. It has 4 electrons, whose total spin is free. The Hamiltonian is the nonrelativistic Coulomb one, with fixed point nuclei, and the energy includes their repulsion. The Lean file below gives their positions in bohr.

## Result

The exact value is between -49.9391708 and -49.9258980. The bounds differ by 0.027% of the size of the lower one.

## The claim in Lean 4

```lean
import Mathlib

open MeasureTheory

abbrev Space := EuclideanSpace ℝ (Fin 3)

/-- `N` quantum particles: their masses, their potential energy, and a condition on their wave function. -/
structure Particles (N : ℕ) where
  mass : Fin N → ℝ
  potential : (Fin N → Space) → ℝ
  Allowed : ((Fin N → Space) → ℝ) → Prop

def Particles.IsState {N : ℕ} (S : Particles N) (ψ : (Fin N → Space) → ℝ) : Prop :=
  ContDiff ℝ (⊤ : ℕ∞) ψ ∧ HasCompactSupport ψ ∧ S.Allowed ψ ∧ ∫ x, ψ x ^ 2 = 1

noncomputable def kinetic {N : ℕ} (mass : Fin N → ℝ) (ψ : (Fin N → Space) → ℝ)
    (x : Fin N → Space) : ℝ :=
  ∑ i, ∑ k, fderiv ℝ ψ x (Pi.single i (EuclideanSpace.single k 1)) ^ 2 / (2 * mass i)

noncomputable def Particles.energy {N : ℕ} (S : Particles N) (ψ : (Fin N → Space) → ℝ) : ℝ :=
  ∫ x, (kinetic S.mass ψ x + S.potential x * ψ x ^ 2)

noncomputable def Particles.groundEnergy {N : ℕ} (S : Particles N) : ℝ :=
  sInf (S.energy '' {ψ | S.IsState ψ})

/-- The Pauli principle for electrons, of which the first `up` have spin up and the rest spin down. -/
def Pauli {N : ℕ} (up : ℕ) (ψ : (Fin N → Space) → ℝ) : Prop :=
  ∀ i j : Fin N, i ≠ j → (i.val < up ↔ j.val < up) → ∀ x, ψ (x ∘ Equiv.swap i j) = -ψ x

/-- The Coulomb energy of electrons at `x`, among nuclei given as (charge, position). -/
noncomputable def coulomb {N : ℕ} (nuclei : List (ℝ × Space)) (x : Fin N → Space) : ℝ :=
  ∑ i, ((∑ j ∈ Finset.Iio i, 1 / ‖x i - x j‖) - (nuclei.map fun n => n.1 / ‖x i - n.2‖).sum)

/-- The Coulomb repulsion of the nuclei, with each pair counted once. -/
noncomputable def nuclearRepulsion : List (ℝ × Space) → ℝ
  | [] => 0
  | n :: rest => (rest.map fun m => n.1 * m.1 / ‖n.2 - m.2‖).sum + nuclearRepulsion rest

/-- `N` electrons, `up` of them with spin up, among fixed nuclei. -/
noncomputable def molecule (N up : ℕ) (nuclei : List (ℝ × Space)) : Particles N where
  mass _ := 1
  potential x := coulomb nuclei x + nuclearRepulsion nuclei
  Allowed := Pauli up

/-- The same particles, with a further condition on their wave function. -/
def Particles.restrict {N : ℕ} (S : Particles N) (P : ((Fin N → Space) → ℝ) → Prop) : Particles N :=
  { S with Allowed := fun ψ => S.Allowed ψ ∧ P ψ }

/-- The same particles, with `V` added to their potential energy. -/
def Particles.perturb {N : ℕ} (S : Particles N) (V : (Fin N → Space) → ℝ) : Particles N :=
  { S with potential := fun x => S.potential x + V x }

/-- The energy levels, by the min-max principle. They are counted from 0, with multiplicity. -/
noncomputable def Particles.level {N : ℕ} (S : Particles N) (k : ℕ) : ℝ :=
  sInf {E | ∃ ψ : Fin (k + 1) → (Fin N → Space) → ℝ, ∀ c : Fin (k + 1) → ℝ, ∑ a, c a ^ 2 = 1 →
    S.IsState (∑ a, c a • ψ a) ∧ S.energy (∑ a, c a • ψ a) ≤ E}

noncomputable def mean {N : ℕ} (f ψ : (Fin N → Space) → ℝ) : ℝ :=
  ∫ x, f x * ψ x ^ 2

/-- The value of `A` in the ground state, or its least value if there are several: the lower limit of
`A ψ` as the energy of `ψ` tends to the lowest. -/
noncomputable def Particles.groundValue {N : ℕ} (S : Particles N) (A : ((Fin N → Space) → ℝ) → ℝ) : ℝ :=
  sSup {a | ∃ ε > 0, ∀ ψ, S.IsState ψ → S.energy ψ ≤ S.groundEnergy + ε → a ≤ A ψ}

noncomputable def nuclei : List (ℝ × Space) :=
  [(7, !₂[0, 0, -0.63]), (3, !₂[0, 0, 1.47])]

noncomputable def quantity : ℝ :=
  (molecule 4 2 nuclei).groundEnergy

def Claim (bound : ℝ) : Prop :=
  bound ≤ quantity
```

## Numerical facts

These assertions were checked in ball arithmetic. The proof assumes them, as the proposition `Facts` about exact real numbers, with their definitions in the namespace `Numerics`. A body of `...` stands for an array in the certificate.

```python
# Left out here: 41 repetitive lines, which define qm_avg_inv, qm_avg_inv_sq, qm_avg_sq_div, qm_avg_inv_inv, qm_eliminate, qm_choices, qm_swap, qm_perms, qm_perm, qm_perm_sign, size.

def d1(j: Nat, k: Nat) -> Real: ...
def d2a(j: Nat, k: Nat) -> Real: ...
def d2s(j: Nat, e: Nat, k: Nat) -> Real: ...
nb = size(0)
ng = size(1)
nc = size(2)
npp = size(3)
def ex1(j: Nat) -> Real:
    return d1(j % nb, 3)
def ce1(j: Nat, k: Nat) -> Real:
    return d1(j % nb, k)
def A2(j: Nat, r: Nat, c: Nat) -> Real:
    return d2a(j % ng, r + c)
def C2(j: Nat, r: Nat, k: Nat) -> Real:
    return d2s(j % ng, r, k)
assert 0 < nb and 0 < ng
assert all(0 < d1(j, 3) for j in range(nb))
assert all(0 < d2a(j, 0) and d2a(j, 1) ** 2 < d2a(j, 0) * d2a(j, 2) for j in range(ng))
assert all(A2(i * nc + k, 0, 0) == ex1(i) and A2(i * nc + k, 0, 1) == 0 and A2(i * nc + k, 1, 1) == ex1(k) and all(C2(i * nc + k, 0, x) == ce1(i, x) and C2(i * nc + k, 1, x) == ce1(k, x) for x in range(3)) for i in range(nc) for k in range(nc))
@table(5, 2)
def uu(a: Nat, e: Nat) -> Real:
    return (1 if e == 0 else -1) if a == 4 else 1 if a % 2 == e else 0
@table(5, 3)
def cz(a: Nat, k: Nat) -> Real:
    return 0 if k < 2 else -0.63 if a < 2 else 1.47 if a < 4 else 0
rpi = sqrt(pi)
def avr(u: Real, p: Real) -> Real:
    return qm_avg_sq_div(u, u, u, p, p, p)
def kS(m: Nat, a: Real, b: Real, d: Real) -> Real:
    k = 1 / (a + b)
    q = a * b * k
    s = k * sqrt(k) * exp(-(q * d))
    return s if m == 0 else s * (q * (3 - 2 * q * d))
# Kinds: 0 overlap, 1 kinetic, 2 kinetic squared, 3 and 4 inverse distances, 5 and 6 distances.
@table(7, nb, nb)
def K1(m: Nat, i: Nat, j: Nat) -> Real:
    a = ex1(i)
    b = ex1(j)
    d = sum((ce1(i, x) - ce1(j, x)) ** 2 for x in range(3))
    q = a * b / (a + b)
    p = sum(((a * ce1(i, x) + b * ce1(j, x)) / (a + b) - cz((m + 1) % 2 * 2, x)) ** 2 for x in range(3))
    return rpi ** 3 * kS(0, a, b, d) * (1 if m == 0 else q * (3 - 2 * q * d) if m == 1 else q ** 2 * (15 - 20 * q * d + 4 * (q * d) ** 2) if m == 2 else qm_avg_inv(1 / (a + b), p) if m < 5 else avr(1 / (a + b), p))
@table(ng, 2, 3)
def AS2(j: Nat, r: Nat, k: Nat) -> Real:
    return sum(A2(j, r, l) * C2(j, l, k) for l in range(2))
def K2(m: Nat, al: Nat, g: Nat, h: Nat) -> Real:
    @table(2, 2)
    def C(i: Nat, j: Nat) -> Real:
        return A2(g, i, j) + A2(h, i, j)
    @table(2, 2)
    def E(i: Nat, j: Nat) -> Real:
        return qm_eliminate(0, i, j, C(i, j), C(i, 0), C(0, j), C(0, 0))
    @table(2, 2)
    def K(i: Nat, j: Nat) -> Real:
        return qm_eliminate(1, i, j, E(i, j), E(i, 1), E(1, j), E(1, 1))
    @table(2, 3)
    def M(i: Nat, k: Nat) -> Real:
        return K(i, 0) * (AS2(g, 0, k) + AS2(h, 0, k)) + K(i, 1) * (AS2(g, 1, k) + AS2(h, 1, k))
    def U(w: Nat, i: Nat, k: Nat) -> Real:
        return A2(w, i, 0) * M(0, k) + A2(w, i, 1) * M(1, k) - AS2(w, i, k)
    def co(w: Nat, e: Nat, z: Nat, f: Nat) -> Real:
        return sum(A2(w, e, i) * K(i, j) * A2(z, f, j) for i in range(2) for j in range(2))
    def tt(w: Nat) -> Real:
        return sum(3 * A2(w, e, e) - 2 * (sum(U(w, e, k) ** 2 for k in range(3)) + 3 / 2 * co(w, e, w, e)) for e in range(2))
    def va(a: Nat) -> Real:
        return sum(uu(a, i) * K(i, j) * uu(a, j) for i in range(2) for j in range(2))
    def di(a: Nat) -> Real:
        return sum((sum(uu(a, i) * M(i, k) for i in range(2)) - cz(a, k)) ** 2 for k in range(3))
    s = exp(sum((C2(g, i, k) - C2(h, i, k)) * U(g, i, k) for i in range(2) for k in range(3))) * sqrt(pi ** 2 / (C(0, 0) * E(1, 1))) ** 3
    return s * (1 if m == 0 else tt(g) if m == 1 else tt(g) * tt(h) + sum(8 * co(g, e, h, f) * sum(U(g, e, k) * U(h, f, k) for k in range(3)) + 6 * co(g, e, h, f) ** 2 for e in range(2) for f in range(2)) if m == 2 else qm_avg_inv(va(al), di(al)) if m == 3 else avr(va(al), di(al)))
# A pair Gaussian integrated against a one-particle Gaussian.
@table(2, ng, nc)
def ca(e: Nat, j: Nat, i: Nat) -> Real:
    return A2(j, e, e) - A2(j, 0, 1) ** 2 / (A2(j, 1 - e, 1 - e) + ex1(i))
def ctau(e: Nat, j: Nat, i: Nat) -> Real:
    return A2(j, 0, 1) * ex1(i) / ((A2(j, 1 - e, 1 - e) + ex1(i)) * ca(e, j, i))
@table(2, ng, nc, 3)
def cc(e: Nat, j: Nat, i: Nat, k: Nat) -> Real:
    return C2(j, e, k) - ctau(e, j, i) * (ce1(i, k) - C2(j, 1 - e, k))
@table(2, ng, nc)
def cw(e: Nat, j: Nat, i: Nat) -> Real:
    c = A2(j, 1 - e, 1 - e)
    return sqrt(pi / (c + ex1(i))) ** 3 * exp(-((ex1(i) * c / (c + ex1(i)) - ca(e, j, i) * ctau(e, j, i) ** 2) * sum((ce1(i, k) - C2(j, 1 - e, k)) ** 2 for k in range(3))))
def kC(m: Nat, e: Nat, j: Nat, i: Nat, f: Nat, l: Nat, k: Nat) -> Real:
    x = cc(e, j, i, 0) - cc(f, l, k, 0)
    y = cc(e, j, i, 1) - cc(f, l, k, 1)
    z = cc(e, j, i, 2) - cc(f, l, k, 2)
    return kS(m, ca(e, j, i), ca(f, l, k), x * x + y * y + z * z)
def kD(m: Nat, e: Nat, j: Nat, i: Nat, k: Nat) -> Real:
    return cw(e, j, i) * (rpi ** 3 * kS(m, ca(e, j, i), ex1(k), sum((cc(e, j, i, x) - ce1(k, x)) ** 2 for x in range(3))))

def oraw(a: Nat, j: Nat) -> Real: ...
def svec(l: Nat, j: Nat) -> Real: ...
def ovec(t: Nat, r: Nat, i: Nat, j: Nat) -> Real: ...
def op(t: Nat, k: Nat) -> Real: ...
def wp(t: Nat) -> Real: ...
def ea(t: Nat, a: Nat) -> Real: ...
def nm(s: Nat) -> Nat: ...
na = 1 + nm(0) + nm(1)
nx = size(4)
pn = sum(oraw(0, i) * sum(oraw(0, j) * K1(0, i, j) for j in range(npp)) for i in range(npp))
@table(size(5), nc)
def oc(a: Nat, j: Nat) -> Real:
    return (oraw(0, j) / sqrt(pn) if j < npp else 0) if a == 0 else oraw(a, j)
def OS(m: Nat, a: Nat, b: Nat) -> Real:
    return sum(oc(a, i) * sum(oc(b, j) * K1(m, i, j) for j in range(nc)) for i in range(nc))
def w2(t: Nat, a: Nat) -> Real:
    return wp(t) if a == 0 else 1 - ea(t, a)
def nw(t: Nat) -> Nat:
    return 0 if t < 2 else 1 if t < 5 else na + nx
def wo(t: Nat, a: Nat) -> Real:
    return op(t, 7) if t < 5 else w2(0, a) if a < na else op(t, 7)
def ns(t: Nat) -> Nat:
    return 0 if t < 2 else 28
def so(t: Nat) -> Nat:
    return 14 if t == 1 else 0
@table(6, 28, nb)
def SU(t: Nat, i: Nat, j: Nat) -> Real:
    return sum(ovec(t, 0, i, k) * K1(0, j, k) for k in range(nb))
@table(6, 28, na + nx)
def OU(t: Nat, i: Nat, a: Nat) -> Real:
    return sum(oc(a, j) * SU(t, i, j) for j in range(nc))
@table(6, 28, 28)
def SS(t: Nat, i: Nat, l: Nat) -> Real:
    return sum(svec(l, j) * SU(t, i, j) for j in range(nb))
@table(6, 4, 28, nb)
def vec(t: Nat, r: Nat, i: Nat, j: Nat) -> Real:
    return ovec(t, r, i, j) if r < 3 else ovec(t, 1, i, j) + ovec(t, 2, i, j) + op(t, 3) * ovec(t, 0, i, j) + sum(wo(t, a) * OU(t, i, a) * (oc(a, j) if j < nc else 0) for a in range(nw(t))) + sum(SS(t, i, l) * svec(l, j) for l in range(ns(t))) - svec(so(t) + i, j)
@table(6, 7, 4, 28, nb)
def HP(t: Nat, m: Nat, r: Nat, i: Nat, j: Nat) -> Real:
    return sum(vec(t, r, i, k) * K1(m, j, k) for k in range(nb))
def BM(t: Nat, m: Nat, r: Nat, s: Nat, i: Nat, k: Nat) -> Real:
    return sum(vec(t, r, i, j) * HP(t, m, s, k, j) for j in range(nb))
def oQ(t: Nat, i: Nat, k: Nat) -> Real:
    return op(t, 0) * BM(t, 1, 0, 0, i, k) - op(t, 1) * BM(t, 3, 0, 0, i, k) - op(t, 2) * BM(t, 4, 0, 0, i, k) + op(t, 3) * BM(t, 0, 0, 0, i, k) + sum(wo(t, a) * (OU(t, i, a) * OU(t, k, a)) for a in range(nw(t))) + sum(SS(t, i, l) * SS(t, k, l) for l in range(ns(t)))
def oG(t: Nat, i: Nat, k: Nat) -> Real:
    return 1 / op(t, 6) * (op(t, 0) ** 2 * BM(t, 2, 0, 0, i, k) + 2 * op(t, 0) * BM(t, 1, 0, 3, i, k) + BM(t, 0, 3, 3, i, k)) + 1 / op(t, 4) * (op(t, 1) ** 2 * BM(t, 3, 0, 0, i, k) + 2 * op(t, 1) * BM(t, 0, 0, 1, i, k) + BM(t, 5, 1, 1, i, k)) + 1 / op(t, 5) * (op(t, 2) ** 2 * BM(t, 4, 0, 0, i, k) + 2 * op(t, 2) * BM(t, 0, 0, 2, i, k) + BM(t, 6, 2, 2, i, k))
assert 0 < pn and npp <= nc and nc <= nb
assert all(0 < op(t, 4) and 0 < op(t, 5) and 0 < op(t, 6) and all(0 <= wo(t, a) for a in range(nw(t))) for t in range(6))
assert all(0 < op(t, 0) and 0 < op(t, 1 + t) and op(t, 2 - t) == 0 and op(t, 1 + t) ** 2 / (32 * op(t, 0)) <= op(t, 3) and psd(14, lambda i, k: -oQ(t, i, k) - (oG(t, i, k) + (1 if i == k else 0)) - (0.001 if i == k else 0)) for t in range(2))
assert all(t < 2 or (op(t, 0) == 1 and op(0, 0) + op(1, 0) <= 1 and op(t, 1) <= op(0, 1) - op(0, 4) + op(1, 1) - op(1, 4) and op(t, 2) <= op(0, 2) - op(0, 5) + op(1, 2) - op(1, 5) and op(0, 3) + op(0, 6) + op(1, 3) + op(1, 6) <= op(t, 3) and psd(28, lambda i, k: (1 if i == k else 0) - (oQ(t, i, k) + oG(t, i, k)))) for t in range(6))

def off(t: Nat) -> Nat: ...
def nd(t: Nat) -> Nat: ...
def nF(t: Nat) -> Nat: ...
def zo(t: Nat) -> Nat: ...
def kind(t: Nat, j: Nat) -> Nat: ...
def tp(t: Nat, k: Nat) -> Real: ...
def xc(t: Nat, j: Nat) -> Real: ...
@table(5, 5)
def ep(t: Nat, a: Nat) -> Real:
    return tp(t, a // 2)
@table(5, 5)
def ch(t: Nat, a: Nat) -> Real:
    return -7 - tp(t, 0) if a < 2 else -3 - tp(t, 1) if a < 4 else tp(t, 3)
@table(5, size(6))
def I0(t: Nat, j: Nat) -> Real:
    return 1 if j < nF(t) else 0
@table(5, 5, size(6))
def Ia(t: Nat, a: Nat, j: Nat) -> Real:
    return 1 if kind(t, j) == a + 1 else 0
@table(5, size(6))
def Ib(t: Nat, j: Nat) -> Real:
    return tp(t, 4) * I0(t, j) + sum(Ia(t, a, j) for a in range(5))
@table(5, size(6))
def Iq(t: Nat, j: Nat) -> Real:
    return sum(ch(t, a) / ep(t, a) * Ia(t, a, j) for a in range(5))
@table(ng)
def dt2(g: Nat) -> Real:
    return A2(g, 0, 0) * A2(g, 1, 1) - A2(g, 0, 1) * A2(g, 0, 1)
pi3 = pi ** 3
def Kf(m: Nat, g: Nat, h: Nat) -> Real:
    i = g % ng
    j = h % ng
    o = d2a(i, 1) + d2a(j, 1)
    D = 1 / ((d2a(i, 0) + d2a(j, 0)) * (d2a(i, 2) + d2a(j, 2)) - o * o)
    a = dt2(h) * d2a(i, 0) + dt2(g) * d2a(j, 0)
    b = dt2(h) * d2a(i, 1) + dt2(g) * d2a(j, 1)
    c = dt2(h) * d2a(i, 2) + dt2(g) * d2a(j, 2)
    def f(w: Nat, x: Real, y: Real) -> Real:
        return (a * x + b * y) * x + (b * x + c * y) * y if w == 0 else (a * x + b * y) ** 2 + (b * x + c * y) ** 2
    def e(w: Nat) -> Real:
        return sum(0 if d2s(i, 0, k) == d2s(j, 0, k) and d2s(i, 1, k) == d2s(j, 1, k) else f(w, d2s(i, 0, k) - d2s(j, 0, k), d2s(i, 1, k) - d2s(j, 1, k)) for k in range(3))
    return exp(-(D * e(0))) * (pi3 * D * sqrt(D)) * (1 if m == 0 else D * (3 * (a + c) - 2 * D * e(1)))
def zK(c: Real, m: Nat, a: Nat, g: Nat, h: Nat) -> Real:
    return 0 if c == 0 else c * (Kf(m, g, h) if m < 2 else K2(m, a, g, h))
def Gd(t: Nat, j: Nat, l: Nat) -> Real:
    g = off(t) + j
    h = off(t) + l
    f = I0(t, j) * I0(t, l)
    return zK(f / tp(t, 5), 2, 0, g, h) + zK(f + (I0(t, j) * Ib(t, l) + Ib(t, j) * I0(t, l)) / tp(t, 5), 1, 0, g, h) + zK(f * tp(t, 4) + Ib(t, j) * Ib(t, l) / tp(t, 5) - I0(t, j) * Iq(t, l) - Iq(t, j) * I0(t, l), 0, 0, g, h) + (0 if f == 0 else sum(zK(f * (ch(t, a) + ch(t, a) ** 2 / ep(t, a)), 3, a, g, h) for a in range(5))) + (sum(zK(Ia(t, a, j) * Ia(t, a, l) / ep(t, a), 4, a, g, h) for a in range(5)) if kind(t, j) == kind(t, l) else 0)
def XP(c: Real, t: Nat, j: Nat, p: Nat) -> Real:
    return zK(c * I0(t, j), 1, 0, off(t) + j, p) + zK(c * Ib(t, j), 0, 0, off(t) + j, p)
def pc(a: Nat, b: Nat, p: Nat) -> Real:
    return oc(a, p // nc) * oc(b, p % nc)
def nao(t: Nat) -> Nat:
    return na if t == 0 else 1
def nct(t: Nat) -> Nat:
    return nc if t == 0 else npp
def vi(t: Nat) -> Nat:
    return na + nx if t == 0 else 0
@table(3, nc * nc)
def Yc(t: Nat, p: Nat) -> Real:
    return sum(pc(a, zo(t) + a, p) + pc(zo(t) + a, a, p) for a in range(nao(t))) + tp(t, 7) * pc(vi(t), vi(t), p)
@table(3, nc, nc)
def YH(t: Nat, i: Nat, k: Nat) -> Real:
    return sum(Yc(t, i * nc + l) * K1(0, k, l) for l in range(nc))
def lam(t: Nat) -> Real: ...
def ti(t: Nat) -> Nat:
    return 5 if t == 0 else t
@table(3, size(7), nc)
def xw(t: Nat, j: Nat, i: Nat) -> Real:
    return xc(ti(t), j) * cw(0, off(ti(t)) + j, i)
@table(3, 2, nc, nc)
def ZT(t: Nat, m: Nat, i: Nat, k: Nat) -> Real:
    return rpi ** 3 * sum(xw(t, j, i) * sum(xw(t, l, k) * kC(m, 0, off(ti(t)) + j, i, 0, off(ti(t)) + l, k) for l in range(nF(ti(t)))) for j in range(nF(ti(t)))) if k <= i and i < nct(t) and m <= t else 0
@table(6, 2, nc, nc)
def ZD(t: Nat, m: Nat, i: Nat, k: Nat) -> Real:
    return sum(xc(t, j) * kD(m, 0, off(t) + j, i, k) for j in range(nF(t)))
def ZA(t: Nat, m: Nat, a: Nat) -> Real:
    return sum(oc(a, i) * sum(oc(a, k) * ZT(t, m, max(i, k), min(i, k)) for k in range(nct(t))) for i in range(nct(t)))
def ZB(t: Nat, m: Nat, a: Nat, b: Nat) -> Real:
    return sum(oc(a, i) * sum(oc(b, k) * ZD(t, m, i, k) for k in range(nc)) for i in range(nc))
def ZQ(t: Nat, m: Nat) -> Real:
    return ZA(t, m, 0) - 2 * ZB(t, 0, 0, 0) * ZB(t, m, 0, 0) + ZB(t, 0, 0, 0) ** 2 * OS(m, 0, 0)
def FS(t: Nat, u: Nat) -> Real:
    return sum(xc(t, j) * sum(zK(xc(u, l), 0, 0, off(t) + j, off(u) + l) for l in range(nF(u))) for j in range(nF(t)))
def kw(t: Nat, a: Nat) -> Real:
    return w2(t, a) + w2(t, a) ** 2 / ea(t, a)
def ZU(t: Nat, a: Nat) -> Real:
    y = zo(t) + nao(t) + a
    return 2 * ZB(t, 0, a, y) + OS(0, y, y) + 2 * ZA(t, 0, a) - 4 * ZB(ti(t), 0, a, y)
@table(3, size(6))
def grow(t: Nat, j: Nat) -> Real:
    return xc(t, j) * Gd(t, j, j) * xc(t, j) + 2 * sum(xc(t, j) * Gd(t, j, l) * xc(t, l) for l in range(j)) if j < nd(t) else 0
@table(3)
def Phi(t: Nat) -> Real:
    return sum(grow(t, j) for j in range(nd(t))) + 1 / tp(t, 5) * (2 * sum(xc(t, j) * sum(XP(Yc(t, p), t, j, p) for p in range(nc * nc)) for j in range(nd(t))) + sum(Yc(t, p) * sum(K1(0, p // nc, i) * YH(t, i, p % nc) for i in range(nc)) for p in range(nc * nc))) + 2 * sum(w2(t, a) * ZU(t, a) + 1 / ea(t, a) * (w2(t, a) ** 2 * ZU(t, a) - 2 * w2(t, a) * ZB(t, 0, a, zo(t) + a) + OS(0, zo(t) + a, zo(t) + a)) for a in range(nao(t))) + tp(t, 7) ** 2 / tp(t, 6) + 4 * lam(t) * (FS(t, t) - 2 * FS(t, ti(t)) + FS(ti(t), ti(t)))
assert all(0 < tp(t, 5) and all(0 < ep(t, a) for a in range(5)) for t in range(5))
assert all(0 < tp(t, 6) and nF(t) <= nd(t) and all(0 < ea(t, a) for a in range(nao(t))) and all(xc(t, nF(t) - 1 - j) == xc(t, j) and all(A2(off(t) + (nF(t) - 1 - j), r, c) == A2(off(t) + j, 1 - r, 1 - c) for r in range(2) for c in range(2)) and all(C2(off(t) + (nF(t) - 1 - j), r, k) == C2(off(t) + j, 1 - r, k) for r in range(2) for k in range(3)) for j in range(nF(t))) for t in range(3))
assert all(0 < lam(t) and all(0 <= kw(t, a) for a in range(nao(t))) and psd(nao(t), lambda a, b: (lam(t) / kw(t, a) if a == b else 0) - OS(0, a, b)) for t in range(3))

def cX(s: Nat, a: Nat, j: Nat) -> Real: ...
def cmis(s: Nat) -> Real: ...
def mo(s: Nat, a: Nat) -> Nat:
    return 1 + a if s == 0 else 1 + nm(0) + a
def y0(s: Nat, a: Nat) -> Nat:
    return zo(3 + s) + 2 * a
def kap(s: Nat) -> Real:
    return (1 + s) / (1 / 2 if s == 0 else 0.34)
@table(2, ng, npp)
def pw(e: Nat, g: Nat, i: Nat) -> Real:
    return oc(0, i) * cw(e, g, i)
def PP(c: Real, e: Nat, g: Nat, f: Nat, h: Nat) -> Real:
    return 0 if c == 0 else c * rpi ** 3 * sum(pw(e, g, i) * sum(pw(f, h, k) * kC(0, e, g, i, f, h, k) for k in range(npp)) for i in range(npp))
def Gc(s: Nat, j: Nat, l: Nat) -> Real:
    t = 3 + s
    g = off(t) + j
    h = off(t) + l
    f = op(4, 7) * I0(t, j) * I0(t, l)
    w = Ia(t, 4, j) * Ia(t, 4, l) / (kap(s) * cmis(s))
    return Gd(t, j, l) + PP(f + w, 1, g, 1, h) + PP(f + w * s * s, 0, g, 0, h) - PP(w * s, 0, g, 1, h) - PP(w * s, 1, g, 0, h)
@table(2, size(8), size(8))
def GT(s: Nat, j: Nat, l: Nat) -> Real:
    return Gc(s, j, l) if l <= j and j < nd(3 + s) else 0
@table(2, size(8), nc, 2)
def XO(s: Nat, j: Nat, k: Nat, e: Nat) -> Real:
    return sum(XP(oc(0, i), 3 + s, j, i * nc + k if e == 0 else k * nc + i) for i in range(nc))
@table(2, size(8), nc, 2)
def PD(s: Nat, j: Nat, k: Nat, e: Nat) -> Real:
    return sum(oc(0, i) * kD(0, e, off(3 + s) + j, i, k) for i in range(npp))
@table(2, size(8), size(9))
def CH(s: Nat, j: Nat, b: Nat) -> Real:
    return sum(GT(s, max(j, l), min(j, l)) * cX(s, b, l) for l in range(nd(3 + s))) + 2 / tp(3 + s, 5) * (sum(oc(y0(s, b), k) * XO(s, j, k, 0) for k in range(nc)) + sum(oc(y0(s, b) + 1, k) * XO(s, j, k, 1) for k in range(nc))) - 2 / cmis(s) * sum(oc(mo(s, b), k) * (Ia(3 + s, 4, j) * (PD(s, j, k, 1) - s * PD(s, j, k, 0))) for k in range(nc))
def CM(s: Nat, a: Nat, b: Nat) -> Real:
    x = y0(s, a)
    y = y0(s, b)
    return sum(cX(s, a, j) * CH(s, j, b) for j in range(nd(3 + s))) + 1 / tp(3 + s, 5) * (OS(0, x, y) + OS(0, x + 1, y + 1) + OS(0, 0, y + 1) * OS(0, x, 0) + OS(0, x + 1, 0) * OS(0, 0, y)) + kap(s) / cmis(s) * OS(0, mo(s, a), mo(s, b))
assert all(0 < cmis(s) and tp(3 + s, 3) == 0 and tp(3 + s, 2) * (1 + s) <= kap(s) and (7 + tp(3 + s, 0) <= op(4, 1) - op(4, 4) and 3 + tp(3 + s, 1) <= op(4, 2) - op(4, 5) and op(4, 3) + op(4, 6) <= tp(3 + s, 4) / 2) and psd(nm(s), lambda a, b: (kap(s) if a == b else 0) - CM(s, a, b)) for s in range(2))

def gp(k: Nat) -> Real: ...
def vC(i: Nat, j: Nat) -> Real: ...
def vz(i: Nat) -> Real: ...
@table(nx * nx, nc * nc)
def xpc(i: Nat, p: Nat) -> Real:
    return pc(na + i // nx, na + i % nx, p)
@table(nx * nx, nx * nx)
def RX(i: Nat, j: Nat) -> Real:
    return sum(0 if xpc(i, p) == 0 else xpc(i, p) * sum(zK(xpc(j, q), 4, 4, p, q) for q in range(nc * nc)) for p in range(nc * nc))
assert 7 <= op(2, 1) - op(2, 4) and 3 <= op(2, 2) - op(2, 5) and op(2, 3) + op(2, 6) <= gp(0)
assert psd(nx, lambda i, j: (1 if i == j else 0) - OS(0, na + i, na + j))
assert 0 < tp(0, 3) and 0 <= op(5, 7) and (7 + tp(0, 0) <= op(5, 1) - op(5, 4) and 3 + tp(0, 1) <= op(5, 2) - op(5, 5) and op(5, 3) + op(5, 6) <= (tp(0, 4) - op(5, 7)) / 2)
assert psd(nx * nx, lambda i, j: 2 * vC(i, j) - 1 / tp(0, 3) * sum(vC(i, k) * sum(vC(j, l) * RX(k, l) for l in range(nx * nx)) for k in range(nx * nx)) - (op(5, 7) if i == j else 0) + vz(i) * vz(j))
def cnu(t: Nat) -> Real:
    return 0.9 * op(2, 7) + 0.1 * op(3, 7) - wp(t)
def cs(t: Nat) -> Real:
    return gp(2) if t == 1 else gp(2) / 2
def ce(t: Nat) -> Real:
    return gp(3) if t == 1 else gp(3) - tp(0, 6) / 4
def cde(s: Nat) -> Real:
    return tp(3 + s, 4) + tp(3 + s, 5) - 2 * gp(0)
def val(t: Nat) -> Real:
    return Phi(t) + 25.2 * (ZQ(t, 1) + gp(0) * ZQ(t, 0))
assert all(t == 0 or (tp(t, 3) == 0 and tp(t, 2) <= 1 and (7 + 10 * tp(t, 0) <= op(3, 1) - op(3, 4) and 3 + 10 * tp(t, 1) <= op(3, 2) - op(3, 5) and op(3, 3) + op(3, 6) <= 5 * (tp(t, 4) - cnu(t) - 1.8 * gp(0))) and 0 <= cnu(t) and show(val(t)) < 0 and tp(t, 4) + tp(t, 5) <= 2 * gp(0) + cs(t) and wp(t) + ea(t, 0) <= op(2, 7) + gp(1) - cs(t) and tp(t, 6) <= cs(t) - 2 * gp(1) - ce(t)) for t in range(3))
assert show(Phi(0)) < 0 and tp(0, 3) + tp(0, 2) <= 1 and OS(0, na + nx, na + nx) <= 1 and tp(0, 4) + tp(0, 5) + 2 * cmis(0) + 2 * cmis(1) <= gp(3) - 2 * gp(0) - gp(4) - 2 * op(2, 7) - tp(0, 6)
assert 0 <= gp(1) and 0 <= gp(2) and 0 <= tp(0, 6) and gp(2) <= 4 * (-gp(0)) - gp(4) and gp(1) + 2 * (1 / 2 * cde(0)) + 0.34 * cde(1) <= 4 * (-gp(0)) - gp(4) - op(2, 7)

def nu() -> Nat: ...
def uA(g: Nat, i: Nat, j: Nat) -> Real: ...
def uz(g: Nat, i: Nat) -> Real: ...
def uc(g: Nat) -> Real: ...
def uE() -> Real: ...
@table(4, 4)
def upm(p: Nat, i: Nat) -> Nat:
    return qm_perm(4, 2, p, i)
def uel(g: Nat, h: Nat, p: Nat) -> Real:
    @table(4, 4)
    def E0(i: Nat, j: Nat) -> Real:
        return uA(g, i, j) + uA(h, upm(p, i), upm(p, j))
    @table(4, 4)
    def E1(i: Nat, j: Nat) -> Real:
        return qm_eliminate(0, i, j, E0(i, j), E0(i, 0), E0(0, j), E0(0, 0))
    @table(4, 4)
    def E2(i: Nat, j: Nat) -> Real:
        return qm_eliminate(1, i, j, E1(i, j), E1(i, 1), E1(1, j), E1(1, 1))
    @table(4, 4)
    def E3(i: Nat, j: Nat) -> Real:
        return qm_eliminate(2, i, j, E2(i, j), E2(i, 2), E2(2, j), E2(2, 2))
    @table(4, 4)
    def E4(i: Nat, j: Nat) -> Real:
        return qm_eliminate(3, i, j, E3(i, j), E3(i, 3), E3(3, j), E3(3, 3))
    @table(4)
    def L(j: Nat) -> Real:
        return sum(uA(g, j, l) * uz(g, l) + uA(h, upm(p, j), upm(p, l)) * uz(h, upm(p, l)) for l in range(4))
    @table(4)
    def M(i: Nat) -> Real:
        return sum(E4(i, j) * L(j) for j in range(4))
    @table(4)
    def U(i: Nat) -> Real:
        return sum(uA(g, i, j) * (M(j) - uz(g, j)) for j in range(4))
    return exp(sum((uz(g, i) - uz(h, upm(p, i))) * U(i) for i in range(4))) * sqrt(pi ** 4 / (E0(0, 0) * E1(1, 1) * E2(2, 2) * E3(3, 3))) ** 3 * (
        sum(3 * sum(uA(g, i, j) * sum(E4(j, l) * uA(h, upm(p, i), upm(p, l)) for l in range(4)) for j in range(4)) - 2 * U(i) ** 2 for i in range(4))
        + sum(sum(qm_avg_inv(E4(i, i) - E4(i, j) - E4(j, i) + E4(j, j), (M(i) - M(j)) ** 2) for j in range(i)) - (7 * qm_avg_inv(E4(i, i), (M(i) - cz(0, 2)) ** 2) + 3 * qm_avg_inv(E4(i, i), (M(i) - cz(2, 2)) ** 2)) for i in range(4)) + 10 - uE())
@table(nu())
def urow(g: Nat) -> Real:
    def t(h: Nat) -> Real:
        return uc(g) * uc(h) * sum(qm_perm_sign(4, 2, p) * (uel(g, h, p) + uel(g, nu() + h, p)) for p in range(4))
    return t(g) + 2 * sum(t(h) for h in range(g))
assert all(all(uA(g, i, j) == uA(g, j, i) for i in range(4) for j in range(4)) and psd(4, lambda i, j: uA(g, i, j) - (0.001 if i == j else 0)) for g in range(nu()))
assert show(sum(urow(g) for g in range(nu()))) < 0
assert all(uz(nu() + g, i) == uz(g, (i + 2) % 4) and all(uA(nu() + g, i, j) == uA(g, (i + 2) % 4, (j + 2) % 4) for j in range(4)) for g in range(nu()) for i in range(4))

assert -49.9391708 <= gp(4) + 10 and uE() <= -49.9258980
```

The certificate's arrays, by value or by size: size = [579, 28030, 90, 22, 5, 703, 7600, 560, 2296, 69]; d1: 579 × 4; d2a: 28030 × 3; d2s: 28030 × 2 × 3; nu = 730; uA: 1460 × 4 × 4; uz: 1460 × 4; uc: 730; uE = -49.92589803721101; oraw: 703 × 90; svec: 42 × 579; ovec: 6 × 3 × 28 × 579; op: 6 × 8; wp = [32.0, -6.300000001, 7.065999999]; ea: 3 × 139; nm = [69, 69]; off = [8100, 15700, 20300, 21880, 23804, 26100]; nd = [7600, 4600, 1580, 1924, 2296, 330]; nF = [1600, 560, 220, 250, 300, 330]; zo = [145, 423, 425, 427, 565]; kind: 6 × 7600; tp: 5 × 8; xc: 6 × 7600; lam = [98.00027764057174, 787.5787502510252, 1005.7336830283316]; cX: 2 × 69 × 2296; cmis = [3e-05, 3e-05]; vC: 25 × 25; vz: 25; gp = [8.3, 1.7319999999999993, 26.732, 6.457271434272563, -59.939170763750155].

The calls to `show` printed:

```text
[-2.067332034660079651477743e-7 +/- 3.25e-29]
[-2.061723593453075970559939e-7 +/- 2.85e-30]
[-5.200197948402225715520455e-6 +/- 6.64e-28]
[-1.922801586666986603292440e-5 +/- 7.68e-31]
```

## Proof

Comments that start with `-->` or `/->` are Lean's own output: what is new in the first goal and its hypotheses before the next tactic, apart from very long entries. In them, … is a subterm that hasn't changed since that goal or hypothesis was last shown.

```lean
-- Left out here: 1178 repetitive declarations (Config, unit, unitOf, …, molecule_potential_comp).
section
noncomputable section
namespace LN
open Finset QM
section
variable {E ι : Type} [NormedAddCommGroup E] [NormedSpace ℝ E] [FiniteDimensional ℝ E] [MeasureSpace E]
  [BorelSpace E] [(volume : Measure E).IsAddHaarMeasure] {f g h w : E → ℝ}
def D (f : E → ℝ) : Prop := Trial f ∧ Differentiable ℝ f
lemma D.r (h : D f) : Rapid f := h.1.rapid
lemma subD : IsSubspace (D (E := E)) := ⟨⟨Trial.zero, differentiable_const _⟩, fun t _ _ a b => ⟨(a.1.const_mul t).add b.1, (a.2.const_mul t).add b.2⟩⟩
lemma subR : IsSubspace (Rapid (E := E)) := ⟨Rapid.zero, fun t _ _ a b => (a.const_mul t).add b⟩
def S (f g : E → ℝ) := ∫ x, f x * g x
def V (w f g : E → ℝ) := ∫ x, w x * (f x * g x)
lemma S_comm (f g : E → ℝ) : S f g = S g f := by simp only [S, mul_comm]
lemma V_comm (w f g : E → ℝ) : V w f g = V w g f := by simp only [V, mul_comm]
lemma S_nn (f : E → ℝ) : 0 ≤ S f f := integral_nonneg fun _ => mul_self_nonneg _
lemma V_nn (hw : ∀ x, 0 ≤ w x) (f : E → ℝ) : 0 ≤ V w f f := integral_nonneg fun _ => mul_nonneg (hw _) (mul_self_nonneg _)
lemma fV (hw : Weight w) : IsForm Rapid (V w) := ⟨subR, fun _ _ _ _ => V_comm .., fun e he t f g hf hg => by
  --> ⊢ V w e (t • f + g) = t * V w e f + V w e g
  simp only [V]; rw [← integral_const_mul, ← integral_add (by fun_prop) (by fun_prop)]; congr 1; ext x; simp; /-> x : E  ⊢ w x * (e x * (t * f x + g x)) = t * (w x * (e x * f x)) + w x * (e x * g x) -/ ring⟩
lemma fS : IsForm Rapid (S (E := E)) := by
  convert fV (E := E) (Weight.const 1); ext; /-> x✝¹ x✝ : E → ℝ  ⊢ S x✝¹ x✝ = V (fun x => 1) x✝¹ x✝ -/ simp [S, V]
end
section
variable {X Y ι κ : Type} [AddCommGroup X] [Module ℝ X] [AddCommGroup Y] [Module ℝ Y] {P : X → Prop} {P' : Y → Prop} {B : X → X → ℝ} {f g h : X}
lemma _root_.QM.IsSubspace.ad (H : IsSubspace P) (a : P f) (b : P g) : P (f+g) := by simpa using H.closed 1 f g a b
lemma _root_.QM.IsSubspace.sm (H : IsSubspace P) (c : ℝ) (a : P f) : P (c • f) := by simpa using H.closed c f 0 a H.zero
lemma _root_.QM.IsSubspace.su (H : IsSubspace P) (a : P f) (b : P g) : P (f-g) := by simpa [neg_add_eq_sub] using H.closed (-1) g f b a
lemma _root_.QM.IsSubspace.sg (H : IsSubspace P) (s : Finset ι) {u : ι → X} (a : ∀ i, P (u i)) : P (∑ i ∈ s, u i) := by
  simpa using H.sum (s := s) (fun i _ => a i) fun _ => 1
variable (H : IsForm P B)
include H
lemma _root_.QM.IsForm.ar (a : P f) (b : P g) (c : P h) : B f (g+h) = B f g+B f h := by simpa using H.linear f a 1 g h b c
lemma _root_.QM.IsForm.zr (a : P f) : B f 0 = 0 := by simpa using H.ar a H.zero H.zero
lemma _root_.QM.IsForm.mr (t : ℝ) (a : P f) (b : P g) : B f (t • g) = t*B f g := by simpa [H.zr a] using H.linear f a t g 0 b H.zero
lemma _root_.QM.IsForm.sr (a : P f) (b : P g) (c : P h) : B f (g-h) = B f g-B f h := by simpa [neg_add_eq_sub] using H.linear f a (-1) h g c b
lemma _root_.QM.IsForm.al (a : P f) (b : P g) (c : P h) : B (g+h) f = B g f+B h f := by
  rw [H.symm _ _ (H.1.ad b c) a, H.ar a b c, H.symm _ _ a b, H.symm _ _ a c]
lemma _root_.QM.IsForm.sl (a : P f) (b : P g) (c : P h) : B (g-h) f = B g f-B h f := by
  rw [H.symm _ _ (H.1.su b c) a, H.sr a b c, H.symm _ _ a b, H.symm _ _ a c]
lemma _root_.QM.IsForm.ml (t : ℝ) (a : P f) (b : P g) : B (t • g) f = t*B g f := by
  rw [H.symm _ _ (H.1.sm t b) a, H.mr t a b, H.symm _ _ a b]
lemma _root_.QM.IsForm.gr (s : Finset ι) {u : ι → X} (a : P f) (b : ∀ i, P (u i)) : B f (∑ i ∈ s, u i) = ∑ i ∈ s, B f (u i) := by
  classical
  induction s using Finset.induction with
  --> ⊢ B f (∑ i ∈ ∅, u i) = ∑ i ∈ ∅, B f (u i)
  | empty => simpa using H.zr a
  --> i : ι;  n : i ∉ s;  ih : B f (∑ i ∈ s, u i) = ∑ i ∈ s, B f (u i)
  --> ⊢ B f (∑ i ∈ insert i s, u i) = ∑ i ∈ insert i s, B f (u i)
  | insert i s n ih => rw [sum_insert n, sum_insert n, H.ar a (b i) (H.1.sg s b), ih]
lemma _root_.QM.IsForm.gl (s : Finset ι) {u : ι → X} (a : P f) (b : ∀ i, P (u i)) : B (∑ i ∈ s, u i) f = ∑ i ∈ s, B (u i) f := by
  rw [H.symm _ _ (H.1.sg s b) a, H.gr s a b]; /-> ⊢ ∑ i ∈ s, B f (u i) = ∑ i ∈ s, B (u i) f -/ simp only [H.symm _ _ a (b _)]
lemma _root_.QM.IsForm.lr (s : Finset ι) (c : ι → ℝ) {u : ι → X} (a : P f) (b : ∀ i, P (u i)) : B f (∑ i ∈ s, c i • u i) = ∑ i ∈ s, c i*B f (u i) := by
  rw [H.gr s a fun i => H.1.sm _ (b i)]; /-> ⊢ ∑ i ∈ s, B f (c i • u i) = ∑ i ∈ s, c i * B f (u i) -/ simp only [H.mr _ a (b _)]
lemma _root_.QM.IsForm.ll (s : Finset ι) (c : ι → ℝ) {u : ι → X} (a : P f) (b : ∀ i, P (u i)) : B (∑ i ∈ s, c i • u i) f = ∑ i ∈ s, c i*B (u i) f := by
  rw [H.gl s a fun i => H.1.sm _ (b i)]; /-> ⊢ ∑ i ∈ s, B (c i • u i) f = ∑ i ∈ s, c i * B (u i) f -/ simp only [H.ml _ a (b _)]
lemma _root_.QM.IsForm.bi (s : Finset ι) (t : Finset κ) (c : ι → ℝ) (d : κ → ℝ) {u : ι → X} {v : κ → X} (a : ∀ i, P (u i)) (b : ∀ i, P (v i)) :
    B (∑ i ∈ s, c i • u i) (∑ j ∈ t, d j • v j) = ∑ i ∈ s, c i*∑ j ∈ t, d j*B (u i) (v j) := by
  rw [H.ll s c (H.1.sum (fun i _ => b i) d) a]; /-> ⊢ ∑ i ∈ s, c i * B (u i) (∑ a ∈ t, d a • v a) = ∑ i ∈ s, c i * ∑ j ∈ t, d j * B (u i) (v j) -/ simp only [H.lr t d (a _) b]
lemma _root_.QM.IsForm.qu (n : ℕ) (c : ℕ → ℝ) {u v : ℕ → X} (a : ∀ i, P (u i)) (b : ∀ i, P (v i)) :
    quad n (fun i j => B (u i) (v j)) c = B (∑ i ∈ range n, c i • u i) (∑ j ∈ range n, c j • v j) := by
  rw [H.bi _ _ _ _ a b]; simp only [quad, mul_sum]; congr! 2; /-> a✝¹ : x✝¹ ∈ range n;  a✝ : x✝ ∈ range n  ⊢ c x✝¹ * B (u x✝¹) (v x✝) * c x✝ = c x✝¹ * (c x✝ * B (u x✝¹) (v x✝)) -/ ring
lemma _root_.QM.IsForm.sq2 (s t : ℝ) (a : P f) (b : P g) : B (s • f + t • g) (s • f + t • g) = s^2*B f f+2*s*t*B f g+t^2*B g g := by
  have a' := H.1.sm s a; have b' := H.1.sm t b
  --> a' : P (s • f);  b' : P (t • g)
  rw [H.al (H.1.ad a' b') a' b', H.ar a' a' b', H.ar b' a' b']
  --> ⊢ B (s • f) (s • f) + B (s • f) (t • g) + (B (t • g) (s • f) + B (t • g) (t • g)) = …
  simp only [H.ml, H.mr, a, b, a', b', H.symm g f b a]; /-> ⊢ s * (s * B f f) + s * (t * B f g) + (t * (s * B f g) + t * (t * B g g)) = … -/ ring
lemma _root_.QM.IsForm.tan (pos : ∀ f, P f → 0 ≤ B f f) (a : P f) (b : P g) : 2*B f g - B f f ≤ B g g := by
  have := pos _ (H.1.ad (H.1.sm 1 a) (H.1.sm (-1) b)); rw [H.sq2 _ _ a b] at this; /-> this : 0 ≤ 1 ^ 2 * B f f + 2 * 1 * -1 * B f g + (-1) ^ 2 * B g g -/ linarith
lemma _root_.QM.IsForm.pull (h : IsSubspace P') (A : Y → X) (a : ∀ f, P' f → P (A f))
    (l : ∀ (t : ℝ) f g, P' f → P' g → A (t • f+g) = t • A f+A g) : IsForm P' fun f g => B (A f) (A g) :=
  ⟨h, fun f g x y => H.symm _ _ (a f x) (a g y), fun e z t f g x y => by
    --> ⊢ B (A e) (A (t • f + g)) = t * B (A e) (A f) + B (A e) (A g)
    simp only [l t f g x y]; /-> ⊢ B (A e) (t • A f + A g) = t * B (A e) (A f) + B (A e) (A g) -/ exact H.linear _ (a e z) t _ _ (a f x) (a g y)⟩
end
section
variable {E ι : Type} [NormedAddCommGroup E] [NormedSpace ℝ E] [FiniteDimensional ℝ E] [MeasureSpace E]
  [BorelSpace E] [(volume : Measure E).IsAddHaarMeasure] {f g h w : E → ℝ}
lemma _root_.QM.IsForm.d {B} (H : IsForm (Rapid (E := E)) B) : IsForm D B := H.pull subD id (fun _ => D.r) (by simp)
lemma S_tan {ε : ℝ} (e : 0 < ε) (a : Rapid g) (b : Rapid f) : 2*S g f - 1/ε*S g g ≤ ε*S f f := by
  have := div_nonneg (S_nn ((1:ℝ) • g + (-ε) • f)) e.le
  --> this : 0 ≤ S (1 • g + -ε • f) (1 • g + -ε • f) / ε
  rw [fS.sq2 _ _ a b] at this
  --> this : 0 ≤ (1 ^ 2 * S g g + 2 * 1 * -ε * S g f + (-ε) ^ 2 * S f f) / ε
  rw [← sub_nonneg]; refine this.trans_eq ?_; field_simp; /-> ⊢ S g g + -(2 * ε * S g f) + ε ^ 2 * S f f = ε ^ 2 * S f f - (2 * ε * S g f - S g g) -/ ring
lemma coul {d : E → ℝ} (hd : Weight d) (hi : Weight fun x => 1/d x) (p : ∀ᵐ x, 0 < d x) {ε : ℝ} (e : 0 < ε) (q : ℝ)
    (a : Rapid h) (b : Rapid g) (c : Rapid f) :
    2*(q*V (fun x => 1/d x) h f - S g f) - (q^2/ε*V (fun x => 1/d x) h h - 2*(q/ε)*S h g + 1/ε*V d g g) ≤ ε*V (fun x => 1/d x) f f := by
  generalize hw : (fun x => 1/d x) = w at *
  --> w : E → ℝ;  hw : (fun x => 1 / d x) = w;  hi : Weight w
  --> ⊢ 2 * (q * V w h f - S g f) - (q ^ 2 / ε * V w h h - 2 * (q / ε) * S h g + 1 / ε * V d g g) ≤ ε * V w f f
  have : ∫ x, (2*(q*(w x*(h x*f x)) - g x*f x) - (q^2/ε*(w x*(h x*h x)) - 2*(q/ε)*(h x*g x) + 1/ε*(d x*(g x*g x)))) ≤ ∫ x, ε*(w x*(f x*f x)) := by
    refine integral_mono_ae (by fun_prop) (by fun_prop) (p.mono fun x hx => ?_)
    --> x : E;  hx : 0 < d x  ⊢ (fun x => …) x ≤ (fun x => ε * (w x * (f x * f x))) x
    subst hw; dsimp only; rw [← sub_nonneg]
    --> hi : Weight fun x => 1 / d x
    --> ⊢ 0 ≤ ε * (1 / d x * (f x * f x)) - (2 * (q * (1 / d x * (h x * f x)) - g x * f x) - (q ^ 2 / ε * (1 / d x * (h x * h x)) - 2 * (q / ε) * (h x * g x) + 1 / ε * (d x * (g x * g x))))
    refine (show 0 ≤ (ε*f x-q*h x+d x*g x)^2/(ε*d x) by positivity).trans_eq ?_; field_simp; /-> ⊢ (ε * f x - q * h x + d x * g x) ^ 2 = ε ^ 2 * f x ^ 2 - (ε * f x * 2 * (q * h x - d x * g x) - (q * h x * (q * h x - d x * g x * 2) + d x ^ 2 * g x ^ 2)) -/ ring
  simpa (disch := fun_prop) only [integral_add, integral_sub, integral_const_mul, S, V] using this
lemma fP (v : E) : IsForm D fun f g : E → ℝ => S (pd v f) (pd v g) :=
  fS.pull subD (pd v) (fun f h => by have := h.1; fun_prop) fun t f g a b => by
    --> ⊢ pd v (t • f + g) = t • pd v f + pd v g
    ext x; /-> x : E  ⊢ pd v (t • f + g) x = (t • pd v f + pd v g) x -/ exact (pd_add ((a.2 x).const_mul t) (b.2 x)).trans (by simp [pd_const_mul])
lemma fO (a : Rapid g) : IsForm Rapid fun f h => S g f*S g h := (fS.linear g a).isForm subR
end
notation "F1" => Space → ℝ
notation "F2" => Config 2 → ℝ
variable {a b c d u w : F1} {f g : F2}
def ten (a b : F1) : F2 := fun x => a (x 0)*b (x 1)
def sw (f : F2) : F2 := fun x => f (x ∘ Equiv.swap 0 1)
def red (b : F1) (f : F2) : F1 := fun y => ∫ z, b z*f ![y,z]
lemma sw_ap (f : F2) (y z) : sw f ![y,z] = f ![z,y] := by unfold sw; congr 1; funext i; /-> i : Fin 2  ⊢ (![y, z] ∘ ⇑(Equiv.swap 0 1)) i = ![z, y] i -/ fin_cases i <;> rfl
@[simp] lemma sw_sw (f : F2) : sw (sw f) = f := by ext x; simp [sw, Function.comp_def]
@[simp] lemma sw_ten : sw (ten a b) = ten b a := by ext x; /-> x : Config 2  ⊢ sw (ten a b) x = ten b a x -/ simp [sw, ten, mul_comm]
lemma sw_sum {ι : Type} (s : Finset ι) (u : ι → F2) : sw (∑ i ∈ s, u i) = ∑ i ∈ s, sw (u i) := by ext; /-> x✝ : Config 2  ⊢ sw (∑ i ∈ s, u i) x✝ = (∑ i ∈ s, sw (u i)) x✝ -/ simp [sw]
lemma sw_smul (t : ℝ) : sw (t • f) = t • sw f := rfl
lemma rsw (h : Rapid f) : Rapid (sw f) := h.comp (Proper.perm _)
lemma dsw (h : D f) : D (sw f) := ⟨h.1.comp (Proper.perm _), h.2.comp (differentiable_pi.2 fun _ => differentiable_apply _)⟩
lemma rten (h : Rapid a) (k : Rapid b) : Rapid (ten a b) := h.pair k
lemma dten (h : D a) (k : D b) : D (ten a b) := ⟨h.1.pair k.1, (h.2.comp (differentiable_apply 0)).mul (k.2.comp (differentiable_apply 1))⟩
lemma mp_perm {N : ℕ} (σ : Equiv.Perm (Fin N)) : MeasurePreserving (fun x : Config N => x ∘ σ) :=
  volume_preserving_arrowCongr' σ.symm (MeasurableEquiv.refl Space) (.id _)
lemma int_perm {N : ℕ} (σ : Equiv.Perm (Fin N)) (f : Config N → ℝ) : ∫ x : Config N, f (x ∘ σ) = ∫ x, f x :=
  (mp_perm σ).integral_comp (MeasurableEquiv.arrowCongr' σ.symm (MeasurableEquiv.refl Space)).measurableEmbedding f
lemma S_sw (f g : F2) : S (sw f) (sw g) = S f g := int_perm _ fun x => f x*g x
lemma V_sw (w f g : F2) : V (sw w) (sw f) (sw g) = V w f g := int_perm _ fun x => w x*(f x*g x)
lemma pd_perm {N : ℕ} (σ : Equiv.Perm (Fin N)) (f : Config N → ℝ) (v x : Config N) :
    pd v (fun x : Config N => f (x ∘ σ)) x = pd (v ∘ σ) f (x ∘ σ) :=
  congr($((LinearEquiv.funCongrLeft ℝ Space σ).toContinuousLinearEquiv.comp_right_fderiv (f := f) (x := x)) v)
lemma up1 (y z : Space) : Function.update ![y,0] 1 z = ![y,z] := by funext i; fin_cases i <;> rfl
lemma up0 (y z : Space) : Function.update ![0,z] 0 y = ![y,z] := by funext i; /-> i : Fin (Nat.succ 0).succ  ⊢ Function.update ![0, z] 0 y i = ![y, z] i -/ fin_cases i <;> rfl
lemma rsl (h : Rapid f) (y : Space) : Rapid fun z => f ![y,z] := by simpa only [up1] using h.comp (Proper.update ![y,0] 1)
lemma rred (hb : Rapid b) (h : Rapid f) : Rapid (red b f) := by
  have := (h.reduce hb.weight 1).comp (Proper.equiv (ContinuousLinearEquiv.funUnique (Fin 1) ℝ Space).symm)
  --> this : Rapid fun x => reduce 1 b f ((ContinuousLinearEquiv.funUnique (Fin 1) ℝ Space).symm x)
  convert this using 1; ext y; unfold red reduce; congr! 4; funext i; /-> y x✝ : Space;  i : Fin (Nat.succ 1)  ⊢ ![y, x✝] i = Fin.insertNth 1 x✝ ((ContinuousLinearEquiv.funUnique (Fin 1) ℝ Space).symm y) i -/ fin_cases i <;> rfl
lemma red_lin (hb : Rapid b) (t : ℝ) (f g : F2) (hf : Rapid f) (hg : Rapid g) : red b (t • f+g) = t • red b f+red b g :=
  funext fun y => fS.linear b hb t _ _ (rsl hf y) (rsl hg y)
lemma red_sum {ι : Type} (s : Finset ι) (c : ι → ℝ) {u : ι → F2} (hb : Rapid b) (h : ∀ i, Rapid (u i)) :
    red b (∑ i ∈ s, c i • u i) = ∑ i ∈ s, c i • red b (u i) := by
  ext y; /-> y : Space  ⊢ red b (∑ i ∈ s, c i • u i) y = (∑ i ∈ s, c i • red b (u i)) y -/ simpa [red, S] using fS.lr s c hb fun i => rsl (h i) y
lemma sum_red {ι : Type} (s : Finset ι) (c : ι → ℝ) {u : ι → F1} (hf : Rapid f) (h : ∀ i, Rapid (u i)) :
    red (∑ i ∈ s, c i • u i) f = ∑ i ∈ s, c i • red (u i) f := by
  ext y; /-> y : Space  ⊢ red (∑ i ∈ s, c i • u i) f y = (∑ i ∈ s, c i • red (u i) f) y -/ simpa [red, S] using fS.ll s c (rsl hf y) h
lemma red_ten : red c (ten a b) = S c b • a := by
  ext y; simp [red, ten, S, ← integral_mul_const]; congr 1; ext; /-> y x✝ : Space  ⊢ c x✝ * (a y * b x✝) = c x✝ * b x✝ * a y -/ ring
lemma V_ten (hw : Weight w) (ha : Rapid a) (hb : Rapid b) (hf : Rapid f) : V (fun x => w (x 0)) (ten a b) f = V w a (red b f) := by
  have := rten ha hb
  --> this : Rapid (ten a b)
  have h : Weight fun x : Config 2 => w (x 0) := by fun_prop
  rw [V, (integral_two_particles (h.mul_rapid (this.mul_slow hf.slow)).integrable).1]
  --> ⊢ ∫ (y : Space) (z : Space), w (![y, z] 0) * (ten a b ![y, z] * f ![y, z]) = V w a (red b f)
  simp [V, red, ten, mul_assoc, integral_const_mul]
lemma S_ten (ha : Rapid a) (hb : Rapid b) (hf : Rapid f) : S (ten a b) f = S a (red b f) := by
  simpa [V, S] using V_ten (Weight.const 1) ha hb hf
lemma S_ten' (ha : Rapid a) (hb : Rapid b) (hf : Rapid f) : S (ten a b) f = S b (red a (sw f)) := by
  rw [← S_sw, sw_ten, S_ten hb ha (rsw hf)]
lemma S_tt (ha : Rapid a) (hb : Rapid b) (hc : Rapid c) (hd : Rapid d) : S (ten a b) (ten c d) = S a c*S b d := by
  rw [S_ten ha hb (rten hc hd), red_ten, fS.mr _ ha hc, mul_comm]
lemma D.pd {E : Type} [NormedAddCommGroup E] [NormedSpace ℝ E] [FiniteDimensional ℝ E] [MeasureSpace E]
  [BorelSpace E] [(volume : Measure E).IsAddHaarMeasure] {f : E → ℝ} (h : D f) (v : E) : Rapid (pd v f) := by have := h.1; /-> this : Trial f -/ fun_prop
lemma der0 (hf : D f) (y z : Space) : HasFDerivAt (fun y => f ![y,z]) ((fderiv ℝ f ![y,z]).comp (.single ℝ (fun _ : Fin 2 => Space) 0)) y := by
  refine (hf.2 _).hasFDerivAt.comp y ?_
  --> ⊢ HasFDerivAt (fun y => ![y, z]) (ContinuousLinearMap.single ℝ (fun x => Space) 0) y
  have := ((ContinuousLinearMap.single ℝ (fun _ : Fin 2 => Space) 0).hasFDerivAt (x := y)).add_const ![0,z]
  --> this : HasFDerivAt (fun x => (ContinuousLinearMap.single ℝ (fun x => Space) 0) x + ![0, z]) (ContinuousLinearMap.single ℝ (fun x => Space) 0) y
  convert this using 1; funext y i; /-> this : HasFDerivAt … … y✝;  i : Fin (Nat.succ 1)  ⊢ ![y, z] i = ((ContinuousLinearMap.single ℝ (fun x => Space) 0) y + ![0, z]) i -/ fin_cases i <;> simp
lemma dred' (hb : Rapid b) (hf : D f) : D (red b f) ∧ ∀ k, pd (unit k) (red b f) = red b (pd (unitOf 0 k) f) := by
  let G := fun y z : Space => b z • (fderiv ℝ f ![y,z]).comp (.single ℝ (fun _ : Fin 2 => Space) 0)
  have bd (n : ℕ) : ∃ C, ∀ y z, (1+‖y‖)^n*‖G y z‖ ≤ ‖b z‖*C := by
    obtain ⟨C, h⟩ := hf.1.decay n
    --> C : ℝ;  h : ∀ (x : Config 2), (1 + ‖x‖) ^ n * |f x| ≤ C ∧ (1 + ‖x‖) ^ n * ‖fderiv ℝ f x‖ ≤ C
    refine ⟨C, fun y z => ?_⟩
    --> y z : Space
    rw [norm_smul, mul_left_comm]; gcongr; refine le_trans ?_ (h ![y,z]).2; gcongr
    --> ⊢ ‖y‖ ≤ ‖![y, z]‖
    · exact norm_le_pi_norm ![y,z] 0
    --> ⊢ ‖fderiv ℝ f ![y, z] ∘SL ContinuousLinearMap.single ℝ (fun x => Space) 0‖ ≤ ‖fderiv ℝ f ![y, z]‖
    · exact ContinuousLinearMap.opNorm_le_bound _ (norm_nonneg _) fun v => ((fderiv ℝ f ![y,z]).le_opNorm _).trans (by simp [Pi.norm_single])
  have me (y) : AEStronglyMeasurable (G y) := by
    refine hb.aestronglyMeasurable.smul (Measurable.aestronglyMeasurable ?_)
    --> ⊢ Measurable fun z => fderiv ℝ f ![y, z] ∘SL ContinuousLinearMap.single ℝ (fun x => Space) 0
    exact (Continuous.measurable (continuous_id.clm_comp continuous_const)).comp ((measurable_fderiv ℝ f).comp (Continuous.measurable (by fun_prop)))
  obtain ⟨C, h⟩ := bd 0
  --> C : ℝ;  h : ∀ (y z : Space), (1 + ‖y‖) ^ 0 * ‖G y z‖ ≤ ‖b z‖ * C
  simp only [pow_zero, one_mul] at h
  --> h : ∀ (y z : Space), ‖G y z‖ ≤ ‖b z‖ * C
  have ib (C : ℝ) := hb.integrable.norm.mul_const C
  --> ib : ∀ (C : ℝ), Integrable (fun x => ‖b x‖ * C) volume
  have it (y) := (hb.mul_slow (rsl hf.r y).slow).integrable
  --> it : ∀ (y : Space), Integrable (fun x => b x * f ![y, x]) volume
  have de (y) : HasFDerivAt (red b f) (∫ z, G y z) y :=
    hasFDerivAt_integral_of_dominated_of_fderiv_le (F' := G) Filter.univ_mem (.of_forall fun y => (it y).1) (it y) (me y)
      (.of_forall fun z y _ => h y z) (ib C) (.of_forall fun z y _ => (der0 hf y z).const_mul (b z))
  have di : Differentiable ℝ (red b f) := fun y => (de y).differentiableAt
  refine ⟨⟨.of_fderiv di fun n => ?_, di⟩, fun k => funext fun y => ?_⟩
  --> n : ℕ  ⊢ ∃ C, ∀ (x : Space), (1 + ‖x‖) ^ n * (|red b f x| + ‖fderiv ℝ (red b f) x‖) ≤ C
  · obtain ⟨A, hA⟩ := (rred hb hf.r).decay n
    --> A : ℝ;  hA : ∀ (x : Space), (1 + ‖x‖) ^ n * |red b f x| ≤ A
    obtain ⟨B, hB⟩ := bd n
    --> B : ℝ;  hB : ∀ (y z : Space), (1 + ‖y‖) ^ n * ‖G y z‖ ≤ ‖b z‖ * B
    refine ⟨A + ∫ z, ‖b z‖*B, fun y => ?_⟩
    --> y : Space  ⊢ (1 + ‖y‖) ^ n * (|red b f y| + ‖fderiv ℝ (red b f) y‖) ≤ A + ∫ (z : Space), ‖b z‖ * B
    rw [mul_add, (de y).fderiv]; refine add_le_add (hA y) ?_
    --> ⊢ (1 + ‖y‖) ^ n * ‖∫ (z : Space), G y z‖ ≤ ∫ (z : Space), ‖b z‖ * B
    grw [norm_integral_le_integral_norm]; rw [← integral_const_mul]
    --> ⊢ ∫ (a : Space), (1 + ‖y‖) ^ n * ‖G y a‖ ≤ ∫ (z : Space), ‖b z‖ * B
    exact integral_mono_of_nonneg (.of_forall fun z => by positivity) (ib B) (.of_forall (hB y))
  --> k : Fin 3;  y : Space  ⊢ pd (unit k) (red b f) y = red b (pd (unitOf 0 k) f) y
  · rw [pd, (de y).fderiv, ContinuousLinearMap.integral_apply ((ib C).mono' (me y) (.of_forall (h y)))]; /-> ⊢ ∫ (x : Space), (G y x) (unit k) = red b (pd (unitOf 0 k) f) y -/ rfl
lemma dred (hb : Rapid b) (hf : D f) : D (red b f) := (dred' hb hf).1
def RN : Space := !₂[0,0,-0.63]
def RL : Space := !₂[0,0,1.47]
def iv (R : Space) : F1 := fun y => 1/‖y-R‖
@[fun_prop] lemma wiv (R) : Weight (iv R) := by unfold iv; /-> ⊢ Weight fun y => 1 / ‖y - R‖ -/ fun_prop
def WW : F2 := fun x => 1/‖x 0-x 1‖
@[fun_prop] lemma wWW : Weight WW := by unfold WW; fun_prop
def T1 (a b : F1) := 1/2*∑ k, S (pd (unit k) a) (pd (unit k) b)
def TA (f g : F2) := 1/2*∑ k, S (pd (unitOf 0 k) f) (pd (unitOf 0 k) g)
def VA (R : Space) (f g : F2) := V (fun x => iv R (x 0)) f g
def NN (b : F1) (f g : F2) := S (red b (sw f)) (red b (sw g))
lemma fT1 : IsForm D T1 := (IsForm.sum subD fun k _ => fP (unit k)).mul _
lemma fTA : IsForm D TA := (IsForm.sum subD fun k _ => fP (unitOf 0 k)).mul _
lemma fVA (R) : IsForm Rapid (VA R) := fV (by fun_prop)
lemma _root_.QM.IsForm.sw {B} (H : IsForm D B) : IsForm D fun f g => B (sw f) (sw g) := H.pull subD _ (fun _ => dsw) fun _ _ _ _ _ => rfl
lemma fNN (hb : Rapid b) : IsForm Rapid (NN b) := fS.pull subR (fun f => red b (sw f)) (fun _ h => rred hb (rsw h)) fun t _ _ x y => red_lin hb t _ _ (rsw x) (rsw y)
/-- A one-body form `q` and its action `Q` on the first of two particles. -/
structure Up (q : F1 → F1 → ℝ) (Q : F2 → F2 → ℝ) : Prop where
  f1 : IsForm D q
  f2 : IsForm D Q
  tn : ∀ {a b f}, D a → D b → D f → Q (ten a b) f = q a (red b f)
  sl : ∀ {f}, D f → Integrable (fun z => q (fun y => f ![y,z]) (fun y => f ![y,z])) ∧ Q f f = ∫ z, q (fun y => f ![y,z]) (fun y => f ![y,z])
lemma slice_int (h : Integrable f) : Integrable (fun z => ∫ y, f ![y,z]) ∧ ∫ x, f x = ∫ z, ∫ y, f ![y,z] :=
  ⟨(((volume_preserving_finTwoArrow Space).symm _).integrable_comp_of_integrable h).integral_prod_right, (integral_two_particles h).2⟩
namespace Up
variable {q q' : F1 → F1 → ℝ} {Q Q' : F2 → F2 → ℝ}
lemma add (A : Up q Q) (B : Up q' Q') : Up (fun a b => q a b+q' a b) fun f g => Q f g+Q' f g :=
  ⟨A.1.add B.1, A.2.add B.2, fun a b c => by simp only [A.tn a b c, B.tn a b c], fun h => ⟨(A.sl h).1.add (B.sl h).1, by
    --> ⊢ Q f✝ f✝ + Q' f✝ f✝ = ∫ (z : Space), (q (fun y => f✝ ![y, z]) fun y => f✝ ![y, z]) + q' (fun y => f✝ ![y, z]) fun y => f✝ ![y, z]
    rw [integral_add (A.sl h).1 (B.sl h).1, (A.sl h).2, (B.sl h).2]⟩⟩
lemma mul (A : Up q Q) (t : ℝ) : Up (fun a b => t*q a b) fun f g => t*Q f g :=
  ⟨A.1.mul t, A.2.mul t, fun a b c => by simp only [A.tn a b c], fun h => ⟨(A.sl h).1.const_mul t, by rw [integral_const_mul, (A.sl h).2]⟩⟩
lemma sub (A : Up q Q) (B : Up q' Q') : Up (fun a b => q a b-q' a b) fun f g => Q f g-Q' f g := by
  simpa [sub_eq_add_neg] using A.add (B.mul (-1))
lemma sum {ι : Type} (s : Finset ι) {q : ι → F1 → F1 → ℝ} {Q : ι → F2 → F2 → ℝ} (A : ∀ i, Up (q i) (Q i)) :
    Up (fun a b => ∑ i ∈ s, q i a b) fun f g => ∑ i ∈ s, Q i f g :=
  ⟨.sum subD fun i _ => (A i).1, .sum subD fun i _ => (A i).2, fun a b c => sum_congr rfl fun i _ => (A i).tn a b c,
    fun h => ⟨integrable_finsetSum _ fun i _ => ((A i).sl h).1, by
      --> ⊢ ∑ i ∈ s, Q i f✝ f✝ = ∫ (z : Space), ∑ i ∈ s, q i (fun y => f✝ ![y, z]) fun y => f✝ ![y, z]
      rw [integral_finsetSum _ fun i _ => ((A i).sl h).1]; /-> ⊢ ∑ i ∈ s, Q i f✝ f✝ = ∑ i ∈ s, ∫ (a : Space), q i (fun y => f✝ ![y, a]) fun y => f✝ ![y, a] ∂volume -/ exact sum_congr rfl fun i _ => ((A i).sl h).2⟩⟩
lemma pos (A : Up q Q) (p : ∀ u, D u → 0 ≤ q u u) (f) (h : D f) : 0 ≤ Q f f := by
  rw [(A.sl h).2]; /-> ⊢ 0 ≤ ∫ (z : Space), q (fun y => f ![y, z]) fun y => f ![y, z] -/ exact integral_nonneg fun z => p _ ⟨by simpa only [up0] using h.1.comp (Proper.update ![0,z] 0), fun y => (der0 h y z).differentiableAt⟩
lemma tt (A : Up q Q) (ha : D a) (hb : D b) (hc : D c) (hd : D d) : Q (ten a b) (ten c d) = S b d*q a c := by
  rw [A.tn ha hb (dten hc hd), red_ten, A.1.mr _ ha hc]
lemma bessel (A : Up q Q) (p : ∀ u, D u → 0 ≤ q u u) (n : ℕ) {χ : ℕ → F1} (hχ : ∀ i, D (χ i))
    (G : Numerics.psd n fun i j => (if i = j then 1 else 0) - S (χ i) (χ j)) (h : D f) :
    ∑ i ∈ range n, q (red (χ i) f) (red (χ i) f) ≤ Q f f := by
  have z i := dred (hχ i).r h
  --> z : ∀ (i : ℕ), D (red (χ i) f)
  have t i := dten (z i) (hχ i)
  --> t : ∀ (i : ℕ), D (ten (red (χ i) f) (χ i))
  have a := A.2.tan (A.pos p) (subD.sg (range n) t) h
  --> a : 2 * Q (∑ i ∈ range n, ten (red (χ i) f) (χ i)) f - Q (∑ i ∈ range n, ten (red (χ i) f) (χ i)) (∑ i ∈ range n, ten (red (χ i) f) (χ i)) ≤ Q f f
  rw [A.2.gl _ h t, A.2.gl _ (subD.sg _ t) t] at a
  --> a : 2 * ∑ i ∈ range n, Q (ten (red (χ i) f) (χ i)) f - ∑ i ∈ range n, Q (ten (red (χ i) f) (χ i)) … ≤ Q f f
  simp only [A.2.gr _ (t _) t, A.tt (z _) (hχ _) (z _) (hχ _), A.tn (z _) (hχ _) h] at a
  --> a : 2 * ∑ x ∈ range n, q (red (χ x) f) (red (χ x) f) - ∑ x ∈ range n, ∑ x_1 ∈ range n, S (χ x) (χ x_1) * q (red (χ x) f) (red (χ x_1) f) ≤ Q f f
  have b := psd_trace G (A.1.gram p fun i _ => z i) fun i _ j _ => A.1.symm _ _ (z i) (z j)
  --> b : 0 ≤ ∑ i ∈ range n, ∑ j ∈ range n, ((if i = j then 1 else 0) - S (χ i) (χ j)) * q (red (χ i) f) (red (χ j) f)
  simp only [sub_mul, sum_sub_distrib, ite_mul, one_mul, zero_mul, sum_ite_eq, sum_ite_mem, inter_self] at b
  --> b : 0 ≤ ∑ x ∈ range n, q (red (χ x) f) (red (χ x) f) - ∑ x ∈ range n, ∑ x_1 ∈ range n, S (χ x) (χ x_1) * q (red (χ x) f) (red (χ x_1) f)
  linarith
lemma bessel1 (A : Up q Q) (p : ∀ u, D u → 0 ≤ q u u) (hb : D b) (n : S b b = 1) (h : D f) : q (red b f) (red b f) ≤ Q f f := by
  simpa using A.bessel p 1 (χ := fun _ => b) (fun _ => hb) (fun x => by simp [n]) h
end Up
lemma uV (hw : Weight w) : Up (V w) (V fun x => w (x 0)) :=
  have k : Weight fun x : Config 2 => w (x 0) := by fun_prop
  ⟨(fV hw).d, (fV k).d, fun a b c => V_ten hw a.r b.r c.r, fun h => slice_int (k.mul_rapid (h.r.mul_slow h.r.slow)).integrable⟩
lemma uS : Up S S := by convert uV (Weight.const 1) <;> ext <;> simp [S, V]
lemma uT : Up T1 TA := by
  refine (Up.sum univ fun k => ?_).mul _
  --> k : Fin 3
  --> ⊢ Up (fun a b => S (pd (unit k) a) (pd (unit k) b)) fun f g => S (pd (unitOf 0 k) f) (pd (unitOf 0 k) g)
  refine ⟨fP _, fP _, fun {a b f} x y z => ?_, fun {f} h => ?_⟩
  --> a b : Space → ℝ;  f : Config 2 → ℝ;  x : D a;  y : D b;  z : D f
  --> ⊢ S (pd (unitOf 0 k) (ten a b)) (pd (unitOf 0 k) f) = S (pd (unit k) a) (pd (unit k) (red b f))
  · rw [(dred' y.r z).2, ← S_ten (x.pd _) y.r (z.pd _)]; congr 1; ext v
    --> v : Config 2  ⊢ pd (unitOf 0 k) (ten a b) v = ten (pd (unit k) a) b v
    refine (pd_mul (f := fun v : Config 2 => a (v 0)) (g := fun v => b (v 1)) ((x.2.comp (differentiable_apply 0)) v) ((y.2.comp (differentiable_apply 1)) v)).trans ?_
    --> ⊢ pd (unitOf 0 k) (fun v => a (v 0)) v * b (v 1) + a (v 0) * pd (unitOf 0 k) (fun v => b (v 1)) v = ten (pd (unit k) a) b v
    simp [pd_particle _ _ _ (x.2 _), pd_particle _ _ _ (y.2 _), ten]
  --> f : (Fin (Nat.succ 0).succ → Space) → ℝ;  h : D f
  --> ⊢ Integrable (fun z => S (pd (unit k) fun y => f ![y, z]) (pd (unit k) fun y => f ![y, z])) volume ∧ S (pd (unitOf 0 k) f) (pd (unitOf 0 k) f) = ∫ (z : Space), S (pd (unit k) fun y => f ![y, z]) (pd (unit k) fun y => f ![y, z])
  · have e (y z) : pd (unit k) (fun y => f ![y,z]) y = pd (unitOf 0 k) f ![y,z] := by rw [pd, (der0 h y z).fderiv]; /-> ⊢ (fderiv ℝ f ![y, z] ∘SL ContinuousLinearMap.single ℝ (fun x => Space) 0) (unit k) = pd (unitOf 0 k) f ![y, z] -/ rfl
    simp only [S, e]; /-> ⊢ Integrable (fun z => ∫ (x : Space), pd (unitOf 0 k) f ![x, z] * pd (unitOf 0 k) f ![x, z]) volume ∧ ∫ (x : Config 2), pd (unitOf 0 k) f x * pd (unitOf 0 k) f x = ∫ (z : Space) (x : Space), pd (unitOf 0 k) f ![x, z] * pd (unitOf 0 k) f ![x, z] -/ exact slice_int ((h.pd _).mul_slow (h.pd _).slow).integrable
lemma uN (hc : Rapid c) : Up (fun a b => S c a*S c b) (NN c) := by
  refine ⟨(fO hc).d, (fNN hc).d, fun a b z => ?_, fun {f} h => ?_⟩
  --> f✝ : Config 2 → ℝ;  a : D a✝;  b : D b✝;  z : D f✝  ⊢ NN c (ten a✝ b✝) f✝ = S c a✝ * S c (red b✝ f✝)
  · rw [NN, sw_ten, red_ten, fS.ml _ (rred hc (rsw z.r)) b.r, ← S_ten' hc b.r z.r, S_ten hc b.r z.r]
  --> f : (Fin (Nat.succ 0).succ → Space) → ℝ;  h : D f
  --> ⊢ Integrable (fun z => (S c fun y => f ![y, z]) * S c fun y => f ![y, z]) volume ∧ NN c f f = ∫ (z : Space), (S c fun y => f ![y, z]) * S c fun y => f ![y, z]
  · have e (z) : S c (fun y => f ![y,z]) = red c (sw f) z := by simp [red, sw_ap, S]
    have := rred hc (rsw h.r)
    --> this : Rapid (red c (sw f))
    simp only [e]; /-> ⊢ Integrable (fun z => red c (sw f) z * red c (sw f) z) volume ∧ NN c f f = ∫ (z : Space), red c (sw f) z * red c (sw f) z -/ exact ⟨by fun_prop, rfl⟩
def h1 (x y c : ℝ) (a b : F1) := T1 a b - x*V (iv RN) a b - y*V (iv RL) a b + c*S a b
def hA (x y c : ℝ) (f g : F2) := TA f g - x*VA RN f g - y*VA RL f g + c*S f g
lemma uh (x y c) : Up (h1 x y c) (hA x y c) := ((uT.sub ((uV (wiv _)).mul x)).sub ((uV (wiv _)).mul y)).add (uS.mul c)
lemma pair_le (n : ℕ) {χ : ℕ → F1} (hχ : ∀ i, D (χ i))
    (G : Numerics.psd n fun i j => (if i = j then 1 else 0) - S (χ i) (χ j)) (h : D f) :
    ∑ i ∈ range n, NN (χ i) f f + ∑ i ∈ range n, NN (χ i) (sw f) (sw f) ≤ S f f + ∑ i ∈ range n, ∑ j ∈ range n, S (ten (χ j) (χ i)) f^2 := by
  have := (uS.sub (Up.sum (range n) fun i => uN (hχ i).r)).bessel (fun u hu => by
    --> u : Space → ℝ;  hu : D u  ⊢ 0 ≤ S u u - ∑ i ∈ range n, S (χ i) u * S (χ i) u
    have := sum_sq_le_of_projection (d := fun _ => 1) (fS.projection (n := n) (fun f _ => S_nn f) (fun i _ => (hχ i).r) hu.r) G
    --> this : ∑ i ∈ range n, S (χ i) u ^ 2 / 1 ≤ S u u
    simpa [sq] using this) n hχ G h
  --> this : ∑ i ∈ range n, (S (red (χ i) f) (red (χ i) f) - ∑ i_1 ∈ range n, S (χ i_1) (red (χ i) f) * S (χ i_1) (red (χ i) f)) ≤ S f f - ∑ i ∈ range n, NN (χ i) f f
  simp only [sum_sub_distrib, S_ten (hχ _).r (hχ _).r h.r, NN, sw_sw, sq] at this ⊢; /-> this : ∑ x ∈ range n, S (red (χ x) f) (red (χ x) f) - ∑ x ∈ range n, ∑ i ∈ range n, S (χ i) (red (χ x) f) * S (χ i) (red (χ x) f) ≤ S f f - ∑ i ∈ range n, S (red (χ i) (sw f)) (red (χ i) (sw f))  ⊢ ∑ i ∈ range n, S (red (χ i) (sw f)) (red (χ i) (sw f)) + ∑ i ∈ range n, S (red (χ i) f) (red (χ i) f) ≤ S f f + ∑ x ∈ range n, ∑ x_1 ∈ range n, S (χ x_1) (red (χ x) f) * S (χ x_1) (red (χ x) f) -/ linarith
lemma hyd {θ Z : ℝ} (hθ : 0 < θ) (hZ : 0 < Z) (R : Space) :
    IndexLE D (fun u => θ*T1 u u - Z*V (iv R) u u + Z^2/(32*θ)*S u u) 14 := by
  have z := div_pos hZ hθ
  --> z : 0 < Z / θ
  have w : Weight fun x : Space => -(Z/θ)/‖x-R‖ := by fun_prop
  have := fewBelow_trial (ρ := bohrLevel (Z/θ) 3) (k := 14) w ((isL2Form_form₁ w).test.fewBelow (hydrogenShells 3) (fun q x => hydrogenState (Z/θ) q (x-R))
    (fun q h => ((trial_hydrogenState z h).comp (Proper.id.sub_const R)).memLp) (by decide +kernel) fun f hf h => by
      --> f : Space → ℝ;  hf : Test f
      --> h : ∀ a ∈ hydrogenShells 3, ∫ (x : Space), hydrogenState (Z / θ) a (x - R) * f x = 0
      --> ⊢ bohrLevel (Z / θ) 3 * ∫ (x : Space), f x ^ 2 ≤ form₁ (fun x => -(Z / θ) / ‖x - R‖) f f
      have := hydrogen_shells z R 3 hf
      --> this : (bohrLevel (Z / θ) 3 * ∫ (x : Space), f x ^ 2) - ∑ q ∈ hydrogenShells 3, (bohrLevel (Z / θ) 3 - bohrLevel (Z / θ) (q.2.2 + q.1)) * (∫ (x : Space), hydrogenState (Z / θ) q (x - R) * f x) ^ 2 ≤ form₁ (fun x => -(Z / θ) / ‖x - R‖) f f
      rwa [sum_eq_zero (fun q hq => by simp [h q hq]), sub_zero] at this)
  --> this : FewBelow Trial (form₁ fun x => -(Z / θ) / ‖x - R‖) (bohrLevel (Z / θ) 3) 14
  refine this.mono fun u hu => ⟨hu.1, fun h => (mul_nonneg hθ.le h).trans_eq ?_⟩
  --> u : Space → ℝ;  hu : D u
  --> h : 0 ≤ form₁ (fun x => -(Z / θ) / ‖x - R‖) u u - bohrLevel (Z / θ) 3 * ∫ (x : Space), u x ^ 2
  --> ⊢ θ * (form₁ (fun x => -(Z / θ) / ‖x - R‖) u u - bohrLevel (Z / θ) 3 * ∫ (x : Space), u x ^ 2) = …
  rw [form₁_eq w hu.1 hu.1]
  --> ⊢ θ * ((∑ k, (∫ (x : Space), pd (unit k) u x * pd (unit k) u x) / 2 + ∫ (x : Space), -(Z / θ) / ‖x - R‖ * (u x * u x)) - …) = …
  simp only [div_eq_mul_one_div (-(Z/θ)), mul_assoc, integral_const_mul, ← sum_div, T1, S, V, iv, bohrLevel, sq]
  --> ⊢ θ * (((∑ i, ∫ (x : Space), pd (unit i) u x * pd (unit i) u x) / 2 + -(Z / θ) * ∫ (a : Space), 1 / ‖a - R‖ * (u a * u a)) - -(Z / θ / (↑3 + 1) * (Z / θ / (↑3 + 1))) / 2 * ∫ (x : Space), u x * u x) = (θ * (1 / 2 * ∑ k, ∫ (x : Space), pd (unit k) u x * pd (unit k) u x) - Z * ∫ (x : Space), 1 / ‖x - R‖ * (u x * u x)) + Z * Z / (32 * θ) * ∫ (x : Space), u x * u x
  generalize (∫ x : Space, 1/‖x-R‖*(u x*u x)) = a
  --> a : ℝ  ⊢ θ * (… + -(Z / θ) * a - …) = … - Z * a + …
  generalize (∫ x : Space, u x*u x) = b
  --> b : ℝ  ⊢ θ * (… - … * b) = … + Z * Z / (32 * θ) * b
  generalize (∑ k, ∫ x : Space, pd (unit k) u x*pd (unit k) u x) = c
  --> c : ℝ  ⊢ θ * (c / 2 + -(Z / θ) * a - …) = θ * (1 / 2 * c) - Z * a + Z * Z / (32 * θ) * b
  field_simp; /-> ⊢ (θ * (θ * c + -(2 * Z * a)) * (↑3 + 1) ^ 2 - -(Z ^ 2 * b)) * 32 = (↑3 + 1) ^ 2 * (θ * (θ * c - 2 * Z * a) * 32 + 2 * Z ^ 2 * b) -/ ring
end LN
end
end

-- Module Gau
def Gau.Facts : Prop :=
  (((0 : ℕ) < Numerics.«nb») ∧ ((0 : ℕ) < Numerics.«ng»)) ∧
  (∀ «j» : ℕ, «j» < Numerics.«nb» → ((0 : ℝ) < (Numerics.«d1» «j» (3 : ℕ)))) ∧
  (∀ «j» : ℕ, «j» < Numerics.«ng» → (((0 : ℝ) < (Numerics.«d2a» «j» (0 : ℕ))) ∧ (((Numerics.«d2a» «j» (1 : ℕ)) ^ (2 : ℕ)) < … (the rest restates the numerics in Lean)
section
noncomputable section
namespace LN
open Finset QM QM.ECG Numerics
section
variable {N : ℕ} {A B K : Matrix (Fin N) (Fin N) ℝ}
lemma tri_sum (n : ℕ) (G : ℕ → ℕ → ℝ) (h : ∀ i j, G i j = G j i) :
    ∑ i ∈ range n, (G i i + 2*∑ j ∈ range i, G i j) = ∑ i ∈ range n, ∑ j ∈ range n, G i j := by
  induction n with
  | zero => simp
  | succ n ih => rw [sum_range_succ, ih]; simp only [sum_range_succ, sum_add_distrib, h _ n]; ring
lemma avg_r (hK : K.PosDef) {u : Fin N → ℝ} (hu : u ≠ 0) (m P) : avg K m (fun x => ‖combo u x-P‖) = avr (cov K u u) (‖combo u m-P‖^2) := by
  have := avg_sq_div_norm hK hu m u P P
  --> this : (avg K m fun x => ‖combo u x - P‖ ^ 2 / ‖combo u x - P‖) = qm_avg_sq_div (cov K u u) (cov K u u) (cov K u u) (‖combo u m - P‖ ^ 2) (inner ℝ (combo u m - P) (combo u m - P)) (‖combo u m - P‖ ^ 2)
  simpa only [real_inner_self_eq_norm_sq, sq, mul_self_div_self, avr] using this
lemma avg_l (hK : K.PosDef) (m u P) (a b : ℝ) : avg K m (fun x => a-b*‖combo u x-P‖^2) = a-b*(‖combo u m-P‖^2+3/2*cov K u u) := by
  rw [avg_sub hK _ (by fun_prop) (by fun_prop), avg_const hK, avg_const_mul, avg_sq hK]
lemma avg_ll (hK : K.PosDef) (m u v P Q) (a b c d : ℝ) : avg K m (fun x => (a-b*‖combo u x-P‖^2)*(c-d*‖combo v x-Q‖^2)) =
    (a-b*(‖combo u m-P‖^2+3/2*cov K u u))*(c-d*(‖combo v m-Q‖^2+3/2*cov K v v))
    + b*d*(2*cov K u v*inner ℝ (combo u m-P) (combo v m-Q)+3/2*cov K u v^2) := by
  have (x y : ℝ) : (a-b*x)*(c-d*y) = c*(a-b*x) - a*d*y + b*d*(x*y) := by ring
  simp only [this]
  --> ⊢ (avg K m fun x => c * (a - b * ‖combo u x - P‖ ^ 2) - a * d * ‖combo v x - Q‖ ^ 2 + b * d * (‖combo u x - P‖ ^ 2 * ‖combo v x - Q‖ ^ 2)) = c * … - a * d * … + b * d * ((‖combo u m - P‖ ^ 2 + 3 / 2 * cov K u u) * (‖combo v m - Q‖ ^ 2 + 3 / 2 * cov K v v)) + …
  rw [avg_add hK _ (by fun_prop) (by fun_prop), avg_sub hK _ (by fun_prop) (by fun_prop)]
  --> ⊢ (((avg K m fun x => c * (a - b * ‖combo u x - P‖ ^ 2)) - avg K m fun x => a * d * ‖combo v x - Q‖ ^ 2) + avg K m fun x => …) = …
  simp only [avg_const_mul, avg_l hK, avg_sq hK, avg_sq_mul_sq hK]; /-> ⊢ … + b * d * (… * … + … + 3 / 2 * cov K u v ^ 2) = c * (a - b * (‖combo u m - P‖ ^ 2 + 3 / 2 * cov K u u)) - a * d * (‖combo v m - Q‖ ^ 2 + 3 / 2 * cov K v v) + b * d * ((‖combo u m - P‖ ^ 2 + 3 / 2 * cov K u u) * (‖combo v m - Q‖ ^ 2 + 3 / 2 * cov K v v)) + b * d * (2 * cov K u v * inner ℝ (combo u m - P) (combo v m - Q) + 3 / 2 * cov K u v ^ 2) -/ ring
end
lemma nsq (x : Space) : ‖x‖^2 = ∑ k, x k^2 := EuclideanSpace.real_norm_sq_eq x
lemma inn (x y : Space) : inner ℝ x y = ∑ k, x k*y k := by simp [PiLp.inner_apply, mul_comm]
def pt (s : ℕ → ℝ) : Space := WithLp.toLp 2 fun k => s k
lemma pt_d (s t) : ‖pt s-pt t‖^2 = ∑ k ∈ range 3, (s k-t k)^2 := by rw [nsq, Finset.sum_range]; rfl
def G1 (a : ℝ) (s : Space) : F1 := fun y => Real.exp (-a*‖y-s‖^2)
def L1 (a : ℝ) (s : Space) : F1 := fun y => (3*a-2*a^2*‖y-s‖^2)*G1 a s y
section
variable {a b : ℝ} (ha : 0 < a) (hb : 0 < b) (s t : Space)
lemma dns : Differentiable ℝ fun y : Space => ‖y-s‖^2 := (differentiable_id.sub_const s).norm_sq ℝ
include ha
lemma dG1 : D (G1 a s) := ⟨Trial.gaussian (Proper.id.sub_const s) ha, ((dns s).const_mul _).exp⟩
lemma rL1 : Rapid (L1 a s) := by have := (dG1 ha s).r; unfold L1; fun_prop
lemma tL1 {u : F1} (h : D u) : T1 (G1 a s) u = S (L1 a s) u := by
  have d := dG1 ha s; have r := d.1; have ru := h.1
  --> d : D (G1 a s);  r : Trial (G1 a s);  ru : Trial u
  have p (k) : pd (unit k) (G1 a s) = fun y => -2*a*(y k-s k)*G1 a s y := by
    ext y; unfold G1; rw [pd_exp ((dns s).const_mul _ y), pd_const_mul, pd_norm_sq]; /-> y : Space  ⊢ Real.exp (-a * ‖y - s‖ ^ 2) * (-a * (2 * (y.ofLp k - s.ofLp k))) = -2 * a * (y.ofLp k - s.ofLp k) * Real.exp (-a * ‖y - s‖ ^ 2) -/ ring
  have q (k) : S (pd (unit k) (G1 a s)) (pd (unit k) u) = ∫ y, (2*a-4*a^2*(y k-s k)^2)*G1 a s y*u y := by
    rw [p, S, by_parts (by fun_prop) ru, ← integral_neg]; congr 1; ext y
    --> y : Space  ⊢ -(pd (unit k) (fun x => -2 * a * (x.ofLp k - s.ofLp k) * G1 a s x) y * u y) = …
    rw [pd_mul (by fun_prop) (d.2 y), p, pd_const_mul, pd_sub (by fun_prop) (by fun_prop)]; simp [pd_coord, pd_const]; /-> ⊢ -((-(2 * a * G1 a s y) + 2 * a * (y.ofLp k - s.ofLp k) * (2 * a * (y.ofLp k - s.ofLp k) * G1 a s y)) * u y) = … -/ ring
  simp only [T1, q]; rw [← integral_finsetSum _ (by intros; fun_prop), ← integral_const_mul, S]
  --> ⊢ ∫ (a_1 : Space), 1 / 2 * ∑ i, (2 * a - 4 * a ^ 2 * (a_1.ofLp i - s.ofLp i) ^ 2) * G1 a s a_1 * u a_1 = ∫ (x : Space), L1 a s x * u x
  congr 1; ext y; simp [L1, nsq, Fin.sum_univ_three]; /-> y : Space  ⊢ 2⁻¹ * ((2 * a - 4 * a ^ 2 * (y.ofLp 0 - s.ofLp 0) ^ 2) * G1 a s y * u y + (2 * a - 4 * a ^ 2 * (y.ofLp 1 - s.ofLp 1) ^ 2) * G1 a s y * u y + (2 * a - 4 * a ^ 2 * (y.ofLp 2 - s.ofLp 2) ^ 2) * G1 a s y * u y) = (3 * a - 2 * a ^ 2 * ((y.ofLp 0 - s.ofLp 0) ^ 2 + (y.ofLp 1 - s.ofLp 1) ^ 2 + (y.ofLp 2 - s.ofLp 2) ^ 2)) * G1 a s y * u y -/ ring
include hb
def mid (a b : ℝ) (s t : Space) : Space := (1/(a+b)) • (a • s+b • t)
def KM (a b : ℝ) : Matrix (Fin 1) (Fin 1) ℝ := .diagonal fun _ => 1/(a+b)
lemma pKM : (KM a b).PosDef := .diagonal fun _ => by positivity
omit ha hb in
lemma cKM : cov (KM a b) 1 1 = 1/(a+b) := by simp [cov, KM]
omit ha hb in
lemma cb1 : combo (N := 1) 1 (fun _ => s) = s := by simp [combo]
lemma V1 (w : F1) : V w (G1 a s) (G1 b t) = rpi^3*kS 0 a b (‖s-t‖^2)*avg (KM a b) (fun _ => mid a b s t) fun x => w (combo 1 x) := by
  rw [avg_comp_combo (pKM ha hb) one_ne_zero, cKM, cb1]
  --> ⊢ V w (G1 a s) (G1 b t) = rpi ^ 3 * kS 0 a b (‖s - t‖ ^ 2) * ((∫ (y : Space), w y * Real.exp (-(1 / (a + b))⁻¹ * ‖y - mid a b s t‖ ^ 2)) / √(Real.pi * (1 / (a + b))) ^ 3)
  have hy (y : Space) : G1 a s y*G1 b t y = Real.exp (-(1/(a+b))⁻¹*‖y-mid a b s t‖^2)*Real.exp (-(a*b*(1/(a+b))*‖s-t‖^2)) := by
    simp only [G1, ← Real.exp_add, nsq, Fin.sum_univ_three, mid]; congr 1; simp; field_simp; ring
  simp only [V, hy]; simp only [← mul_assoc, integral_mul_const, kS, if_true, rpi]
  --> ⊢ (∫ (a_1 : Space), w a_1 * Real.exp (-(1 / (a + b))⁻¹ * ‖a_1 - mid a b s t‖ ^ 2)) * Real.exp (-(a * b * (1 / (a + b)) * ‖s - t‖ ^ 2)) = √Real.pi ^ 3 * (1 / (a + b)) * √(1 / (a + b)) * Real.exp (-(a * b * (1 / (a + b)) * ‖s - t‖ ^ 2)) * …
  rw [Real.sqrt_mul Real.pi_pos.le]
  --> ⊢ … = … * (… / (√Real.pi * √(1 / (a + b))) ^ 3)
  obtain ⟨r, r0, e⟩ : ∃ r : ℝ, 0 < r ∧ 1/(a+b) = r^2 := ⟨√(1/(a+b)), by positivity, (Real.sq_sqrt (by positivity)).symm⟩
  push_cast
  rw [e, Real.sqrt_sq r0.le]; generalize (∫ y : Space, w y*_) = I; /-> I : ℝ  ⊢ I * Real.exp (-(a * b * r ^ 2 * ‖s - t‖ ^ 2)) = √Real.pi ^ 3 * r ^ 2 * r * Real.exp (-(a * b * r ^ 2 * ‖s - t‖ ^ 2)) * (I / (√Real.pi * r) ^ 3) -/ field_simp
lemma S1 : S (G1 a s) (G1 b t) = rpi^3*kS 0 a b (‖s-t‖^2) := by simpa [V, S, avg_const (pKM ha hb)] using V1 ha hb s t fun _ => 1
lemma mid_s : mid a b s t-s = (-b/(a+b)) • (s-t) ∧ mid a b s t-t = (a/(a+b)) • (s-t) := by
  constructor <;> (ext k; simp [mid]; field_simp; ring)
lemma T1e : T1 (G1 a s) (G1 b t) = rpi^3*kS 1 a b (‖s-t‖^2) := by
  rw [tL1 ha s (dG1 hb t), show S (L1 a s) (G1 b t) = V (fun y => 3*a-2*a^2*‖y-s‖^2) (G1 a s) (G1 b t) by simp only [S, V, L1, mul_assoc],
    V1 ha hb, avg_l (pKM ha hb), cKM, cb1, (mid_s ha hb s t).1, norm_smul, mul_pow, Real.norm_eq_abs, sq_abs]
  --> ⊢ rpi ^ 3 * kS 0 a b (‖s - t‖ ^ 2) * (3 * a - 2 * a ^ 2 * ((-b / (a + b)) ^ 2 * ‖s - t‖ ^ 2 + 3 / 2 * (1 / (a + b)))) = rpi ^ 3 * kS 1 a b (‖s - t‖ ^ 2)
  simp only [kS, if_true, one_ne_zero, if_false]; push_cast; generalize Real.exp _ = e; field_simp; /-> e : ℝ  ⊢ rpi ^ 3 * e * ((a + b) ^ 2 * 3 - a * (b ^ 2 * 2 * ‖s - t‖ ^ 2 + (a + b) * 3)) = rpi ^ 3 * b * e * ((a + b) * 3 - a * b * 2 * ‖s - t‖ ^ 2) -/ ring
lemma LL1 : S (L1 a s) (L1 b t) = rpi^3*kS 0 a b (‖s-t‖^2)*((a*b/(a+b))^2*(15-20*(a*b/(a+b))*‖s-t‖^2+4*(a*b/(a+b)*‖s-t‖^2)^2)) := by
  rw [show S (L1 a s) (L1 b t) = V (fun y => (3*a-2*a^2*‖y-s‖^2)*(3*b-2*b^2*‖y-t‖^2)) (G1 a s) (G1 b t) by simp only [S, V, L1]; congr 1; ext; /-> ⊢ (3 * a - 2 * a ^ 2 * ‖x✝ - s‖ ^ 2) * G1 a s x✝ * ((3 * b - 2 * b ^ 2 * ‖x✝ - t‖ ^ 2) * G1 b t x✝) = (3 * a - 2 * a ^ 2 * ‖x✝ - s‖ ^ 2) * (3 * b - 2 * b ^ 2 * ‖x✝ - t‖ ^ 2) * (G1 a s x✝ * G1 b t x✝) -/ ring,
    V1 ha hb, avg_ll (pKM ha hb), cKM, cb1, (mid_s ha hb s t).1, (mid_s ha hb s t).2]
  --> ⊢ rpi ^ 3 * kS 0 a b (‖s - t‖ ^ 2) * ((3 * a - 2 * a ^ 2 * (‖(-b / (a + b)) • (s - t)‖ ^ 2 + 3 / 2 * (1 / (a + b)))) * (3 * b - 2 * b ^ 2 * (‖(a / (a + b)) • (s - t)‖ ^ 2 + 3 / 2 * (1 / (a + b)))) + 2 * a ^ 2 * (2 * b ^ 2) * (2 * (1 / (a + b)) * inner ℝ ((-b / (a + b)) • (s - t)) ((a / (a + b)) • (s - t)) + 3 / 2 * (1 / (a + b)) ^ 2)) = …
  congr 1; simp only [norm_smul, mul_pow, Real.norm_eq_abs, sq_abs, real_inner_smul_left, real_inner_smul_right, real_inner_self_eq_norm_sq]; field_simp; /-> ⊢ (3 * (a + b) ^ 2 - a * (2 * b ^ 2 * ‖s - t‖ ^ 2 + 3 * (a + b))) * (3 * (a + b) ^ 2 - b * (a ^ 2 * 2 * ‖s - t‖ ^ 2 + 3 * (a + b))) + a * 2 * b * (a + b) * (-(a * 2 ^ 2 * b * ‖s - t‖ ^ 2) + 3 * (a + b)) = a * b * ((a + b) * ((a + b) * 15 - a * b * ‖s - t‖ ^ 2 * 20) + a ^ 2 * b ^ 2 * ‖s - t‖ ^ 4 * 4) -/ ring
end
def Bm (m : ℕ) : F1 → F1 → ℝ := if m = 0 then S else T1
lemma fB (m) : IsForm D (Bm m) := by unfold Bm; split_ifs; /-> h✝ : m = 0  ⊢ IsForm D S -/ exacts [fS.d, fT1]
lemma Bm_G (m) {a b : ℝ} (ha : 0 < a) (hb : 0 < b) (s t) : Bm m (G1 a s) (G1 b t) = rpi^3*kS m a b (‖s-t‖^2) := by
  unfold Bm; split_ifs with h; rw [h, S1 ha hb]; rw [T1e ha hb]; /-> h : ¬m = 0  ⊢ rpi ^ 3 * kS 1 a b (‖s - t‖ ^ 2) = rpi ^ 3 * kS m a b (‖s - t‖ ^ 2) -/ simp [kS, h]
def g1 (i : ℕ) := G1 (ex1 i) (pt (ce1 i))
def l1 (i : ℕ) := L1 (ex1 i) (pt (ce1 i))
def g2 (j : ℕ) : F2 := gauss (square 2 (A2 j)) (points 2 (C2 j))
def q2 (j : ℕ) (x : Config 2) := ∑ e : Fin 2, (3*A2 j e e - 2*‖combo (square 2 (A2 j) e) x-combo (square 2 (A2 j) e) (points 2 (C2 j))‖^2)
def l2 (j : ℕ) : F2 := fun x => q2 j x*g2 j x
def ds (a : ℕ) : F2 := fun x => ‖combo (fun e : Fin 2 => uu a e) x-pt (cz a)‖
def di (a : ℕ) : F2 := fun x => 1/ds a x
lemma cz0 : pt (cz 0) = RN := by ext k; /-> k : Fin 3  ⊢ (pt (cz 0)).ofLp k = RN.ofLp k -/ fin_cases k <;> simp [pt, cz, RN] <;> norm_num
lemma cz2 : pt (cz 2) = RL := by ext k; /-> k : Fin 3  ⊢ (pt (cz 2)).ofLp k = RL.ofLp k -/ fin_cases k <;> simp [pt, cz, RL] <;> norm_num
lemma ds_eq (x) : ds 0 x = ‖x 0-RN‖ ∧ ds 1 x = ‖x 1-RN‖ ∧ ds 2 x = ‖x 0-RL‖ ∧ ds 3 x = ‖x 1-RL‖ ∧ ds 4 x = ‖x 0-x 1‖ := by
  have a : pt (cz 1) = RN := cz0
  have b : pt (cz 3) = RL := cz2
  have c : pt (cz 4) = 0 := by ext k; /-> k : Fin 3  ⊢ (pt (cz 4)).ofLp k = WithLp.ofLp 0 k -/ simp [pt, cz]
  simp [ds, a, b, c, cz0, cz2, combo, uu, sub_eq_add_neg]
lemma uu_ne (a) : (fun e : Fin 2 => uu a e) ≠ 0 := fun h => by
  --> ⊢ False
  have x := congr($h 0); have y := congr($h 1)
  --> x : (fun e => uu a ↑e) 0 = 0 0;  y : (fun e => uu a ↑e) 1 = 0 1
  by_cases e : a = 4 <;> simp [uu, e] at x y; /-> e : ¬a = 4;  x : a % 2 = 1;  y : a % 2 = 0 -/ omega
lemma wds (a) : Weight (ds a) := by unfold ds; /-> ⊢ Weight fun x => ‖combo (fun e => uu a ↑e) x - pt (cz a)‖ -/ fun_prop
lemma wdi (a) : Weight (di a) := by unfold di ds; /-> ⊢ Weight fun x => 1 / ‖combo (fun e => uu a ↑e) x - pt (cz a)‖ -/ fun_prop
lemma pds {a} (h : a < 5) : ∀ᵐ x, 0 < ds a x := by
  filter_upwards [ae_apart (N := 2) [RN,RL]] with x ⟨p, q⟩
  --> x : Config 2;  p : ∀ (i : Fin 2), ∀ R ∈ [RN, RL], x i ≠ R;  q : ∀ (i j : Fin 2), i ≠ j → x i ≠ x j
  have := q 0 1 (by decide)
  --> this : x 0 ≠ x 1
  simp at p
  --> p : (¬x 0 = RN ∧ ¬x 0 = RL) ∧ ¬x 1 = RN ∧ ¬x 1 = RL
  interval_cases a <;> simp [ds_eq x, sub_eq_zero, p, this]
lemma g2_ap (j x) : g2 j x = Real.exp (-∑ k : Fin 3, (A2 j 0 0*(x 0 k-C2 j 0 k)^2+2*A2 j 0 1*(x 0 k-C2 j 0 k)*(x 1 k-C2 j 1 k)+A2 j 1 1*(x 1 k-C2 j 1 k)^2)) := by
  simp only [g2, gauss, inn]; congr 2; simp [square, points, Fin.sum_univ_three, A2]; ring
def se (e : ℕ) (f : F2) := if e = 0 then f else sw f
def T2 (f g : F2) := TA f g + TA (sw f) (sw g)
lemma fT2 : IsForm D T2 := fTA.add fTA.sw
def rg (e j i : ℕ) := G1 (ca e j i) (pt (cc e j i))
variable [H : Fact Gau.Facts]
lemma p1 (i) : 0 < ex1 i := by simpa [ex1] using H.1.2.1 _ (Nat.mod_lt i H.1.1.1)
lemma p2' (j) : 0 < A2 j 0 0 ∧ A2 j 0 1^2 < A2 j 0 0*A2 j 1 1 := by simpa [A2] using H.1.2.2.1 _ (Nat.mod_lt j H.1.1.2)
lemma p2 (j) : (square 2 (A2 j)).PosDef := by
  obtain ⟨a, b⟩ := p2' j
  --> a : 0 < A2 j 0 0;  b : A2 j 0 1 ^ 2 < A2 j 0 0 * A2 j 1 1
  refine .of_dotProduct_mulVec_pos (by ext r c; simp [square, A2, add_comm]) fun x hx => ?_
  --> x : Fin 2 → ℝ;  hx : x ≠ 0  ⊢ 0 < star x ⬝ᵥ (square 2 (A2 j)).mulVec x
  simp [dotProduct, Matrix.mulVec, square, show A2 j 1 0 = A2 j 0 1 from rfl]
  --> ⊢ 0 < x 0 * (A2 j 0 0 * x 0 + A2 j 0 1 * x 1) + x 1 * (A2 j 0 1 * x 0 + A2 j 1 1 * x 1)
  by_cases z : x 1 = 0
  --> z : x 1 = 0
  · have : x 0 ≠ 0 := fun h => hx (by ext i; /-> h : x 0 = 0;  i : Fin 2  ⊢ x i = 0 i -/ fin_cases i <;> simpa)
    rw [z]; /-> ⊢ 0 < x 0 * (A2 j 0 0 * x 0 + A2 j 0 1 * 0) + 0 * (A2 j 0 1 * x 0 + A2 j 1 1 * 0) -/ nlinarith [mul_pos a (sq_pos_of_ne_zero this)]
  --> z : ¬x 1 = 0
  · apply pos_of_mul_pos_right _ a.le
    --> ⊢ 0 < A2 j 0 0 * (x 0 * (A2 j 0 0 * x 0 + A2 j 0 1 * x 1) + x 1 * (A2 j 0 1 * x 0 + A2 j 1 1 * x 1))
    nlinarith [mul_pos (sub_pos.2 b) (sq_pos_of_ne_zero z), sq_nonneg (A2 j 0 0*x 0+A2 j 0 1*x 1)]
lemma dg1 (i) : D (g1 i) := dG1 (p1 i) _
lemma rg1 (i) : Rapid (g1 i) := (dg1 i).r
lemma rl1 (i) : Rapid (l1 i) := rL1 (p1 i) _
lemma tl1 (i) {u} (h : D u) : T1 (g1 i) u = S (l1 i) u := tL1 (p1 i) _ h
lemma dg2 (j) : D (g2 j) := ⟨trial_gauss (p2 j) _, by unfold g2; /-> ⊢ Differentiable ℝ (gauss (square 2 (A2 j)) (points 2 (C2 j))) -/ fun_prop⟩
lemma rg2 (j) : Rapid (g2 j) := (dg2 j).r
lemma rl2 (j) : Rapid (l2 j) := by have := rg2 j; unfold l2 q2; /-> this : Rapid (g2 j)  ⊢ Rapid fun x => (∑ e, (3 * A2 j ↑e ↑e - 2 * ‖combo (square 2 (A2 j) e) x - combo (square 2 (A2 j) e) (points 2 (C2 j))‖ ^ 2)) * g2 j x -/ fun_prop
lemma tl2 (j) {f} (h : D f) : T2 (g2 j) f = S (l2 j) f := by
  have := green (S := ⟨fun _ => 1, fun _ => 0, fun _ => True⟩) [] (Weight.const 0) (dg2 j).1 h.1 (rl2 j).weight
    (fun x _ => ContDiff.contDiffAt (by unfold g2; fun_prop)) fun x _ => by
      --> x : Config 2;  x✝ : Apart [] x
      --> ⊢ -∑ i, lapOf i (g2 j) x / (2 * { mass := fun x => 1, potential := fun x => 0, Allowed := fun x => True }.mass i) + { mass := fun x => 1, potential := fun x => 0, Allowed := fun x => True }.potential x * g2 j x = l2 j x
      simp only [l2, q2, g2, lapOf_gauss (p2 j), Fin.sum_univ_two, show ∀ e, square 2 (A2 j) e e = A2 j e e from fun _ => rfl]; ring
  --> this : form { mass := fun x => 1, potential := fun x => 0, Allowed := fun x => True } (g2 j) f = ∫ (x : Config 2), l2 j x * f x
  rw [S, ← this, form_eq (Weight.const 0) (dg2 j).1 h.1]
  --> ⊢ T2 (g2 j) f = ∑ i, ∑ k, (∫ (x : Config 2), pd (unitOf i k) (g2 j) x * pd (unitOf i k) f x) / (2 * { mass := fun x => 1, potential := fun x => 0, Allowed := fun x => True }.mass i) + ∫ (x : Fin 2 → Space), { mass := fun x => 1, potential := fun x => 0, Allowed := fun x => True }.potential x * (g2 j x * f x)
  have e (k) (f : F2) : pd (unitOf 0 k) (sw f) = sw (pd (unitOf 1 k) f) := by
    ext x; refine (pd_perm ..).trans ?_; unfold sw; congr 1; funext i; /-> x : Config 2;  i : Fin 2  ⊢ (unitOf 0 k ∘ ⇑(Equiv.swap 0 1)) i = unitOf 1 k i -/ fin_cases i <;> simp [unitOf]
  simp only [T2, TA, e, S_sw]; simp [S, ← sum_div]; /-> ⊢ (2⁻¹ * ∑ k, ∫ (x : Config 2), pd (unitOf 0 k) (g2 j) x * pd (unitOf 0 k) f x) + 2⁻¹ * ∑ x, ∫ (x_1 : Config 2), pd (unitOf 1 x) (g2 j) x_1 * pd (unitOf 1 x) f x_1 = ((∑ i, ∫ (x : Config 2), pd (unitOf 0 i) (g2 j) x * pd (unitOf 0 i) f x) + ∑ x, ∫ (x_1 : Config 2), pd (unitOf 1 x) (g2 j) x_1 * pd (unitOf 1 x) f x_1) / 2 -/ ring
lemma K1_0 (i j) : K1 0 i j = S (g1 i) (g1 j) := by simp [g1, S1 (p1 i) (p1 j), K1, pt_d]
lemma K1_1 (i j) : K1 1 i j = T1 (g1 i) (g1 j) := by simp [g1, T1e (p1 i) (p1 j), K1, pt_d, kS]; ring
lemma K1_2 (i j) : K1 2 i j = S (l1 i) (l1 j) := by simp [l1, LL1 (p1 i) (p1 j), K1, pt_d]
omit H in
lemma mid_pt (a b s t) : mid a b (pt s) (pt t) = pt fun k => (a*s k+b*t k)/(a+b) := by ext; simp [mid, pt]; ring
lemma K1_v (i j) : K1 3 i j = V (iv RN) (g1 i) (g1 j) ∧ K1 4 i j = V (iv RL) (g1 i) (g1 j) ∧
    K1 5 i j = V (fun y => ‖y-RN‖) (g1 i) (g1 j) ∧ K1 6 i j = V (fun y => ‖y-RL‖) (g1 i) (g1 j) := by
  have k := pKM (p1 i) (p1 j)
  --> k : (KM (ex1 i) (ex1 j)).PosDef
  simp only [g1, V1 (p1 i) (p1 j), iv, avg_inv k one_ne_zero, avg_r k one_ne_zero, cKM, cb1, mid_pt, ← cz0, ← cz2, pt_d]
  simp [K1]
omit H in
lemma ite_congr5 {p : Prop} [Decidable p] {a b c d : ℝ} (x : a = c) (y : b = d) : (if p then a else b) = if p then c else d := by rw [x, y]
lemma K2_eq (m a g h) : K2 m a g h = V (if m = 0 then fun _ => 1 else if m = 1 then q2 g else if m = 2 then fun x => q2 g x*q2 h x
    else if m = 3 then di a else ds a) (g2 g) (g2 h) := by
  unfold K2; extract_lets C E K M U co tt va dd s
  --> C E K M : ℕ → ℕ → ℝ;  U : ℕ → ℕ → ℕ → ℝ;  co : ℕ → ℕ → ℕ → ℕ → ℝ;  tt va dd : ℕ → ℝ;  s : ℝ
  --> ⊢ (s * if m = 0 then 1 else if m = 1 then tt g else if m = 2 then tt g * tt h + ∑ e ∈ range 2, ∑ f ∈ range 2, (8 * co g e h f * ∑ k ∈ range 3, U g e k * U h f k + 6 * co g e h f ^ 2) else if m = 3 then qm_avg_inv (va a) (dd a) else avr (va a) (dd a)) = …
  obtain ⟨e1, e2, e3, -⟩ := of_tables (p2 g) (p2 h) (C2 g) (C2 h) C K M rfl rfl (by ext i k; simp [M, AS2, sum_range_succ]; /-> i k : ℕ  ⊢ K i 0 * (A2 g 0 0 * C2 g 0 k + A2 g 0 1 * C2 g 1 k + (A2 h 0 0 * C2 h 0 k + A2 h 0 1 * C2 h 1 k)) + K i 1 * (A2 g 1 0 * C2 g 0 k + A2 g 1 1 * C2 g 1 k + (A2 h 1 0 * C2 h 0 k + A2 h 1 1 * C2 h 1 k)) = K i 0 * (A2 g 0 0 * C2 g 0 k + A2 h 0 0 * C2 h 0 k + (A2 g 0 1 * C2 g 1 k + A2 h 0 1 * C2 h 1 k)) + K i 1 * (A2 g 1 0 * C2 g 0 k + A2 h 1 0 * C2 h 0 k + (A2 g 1 1 * C2 g 1 k + A2 h 1 1 * C2 h 1 k)) -/ ring)
  --> e1 : (square 2 (A2 g) + square 2 (A2 h))⁻¹ = square 2 K
  --> e2 : centre (square 2 (A2 g)) (square 2 (A2 h)) (points 2 (C2 g)) (points 2 (C2 h)) = points 2 M
  --> e3 : overlap (square 2 (A2 g)) (square 2 (A2 h)) (points 2 (C2 g)) (points 2 (C2 h)) = Real.exp (∑ i ∈ range 2, ∑ k ∈ range 3, (C2 g i k - C2 h i k) * ∑ j ∈ range 2, A2 g i j * (M j k - C2 g j k)) * √(Real.pi ^ 2 / ∏ k ∈ range 2, eliminate C k k k) ^ 3
  have pk := ((p2 g).add (p2 h)).inv
  --> pk : (square 2 (A2 g) + square 2 (A2 h))⁻¹.PosDef
  rw [V, g2, g2, integral_mul_gauss_mul (p2 g) (p2 h), e2, e3]; rw [e1] at pk ⊢
  --> pk : (square 2 K).PosDef
  --> ⊢ … = Real.exp (∑ i ∈ range 2, ∑ k ∈ range 3, (C2 g i k - C2 h i k) * ∑ j ∈ range 2, A2 g i j * (M j k - C2 g j k)) * √(Real.pi ^ 2 / ∏ k ∈ range 2, eliminate C k k k) ^ 3 * avg (square 2 K) (points 2 M) …
  have hU (w i k) : ∑ j ∈ range 2, A2 w i j*(M j k-C2 w j k) = U w i k := by simp [U, AS2, sum_range_succ]; /-> ⊢ A2 w i 0 * (M 0 k - C2 w 0 k) + A2 w i 1 * (M 1 k - C2 w 1 k) = A2 w i 0 * M 0 k + A2 w i 1 * M 1 k - (A2 w i 0 * C2 w 0 k + A2 w i 1 * C2 w 1 k) -/ ring
  have cU (w) (e : Fin 2) : combo (square 2 (A2 w) e) (points 2 M)-combo (square 2 (A2 w) e) (points 2 (C2 w)) = pt (U w e) := by
    ext k; simp [combo, square, points, pt, ← hU, sum_range_succ]; /-> k : Fin 3  ⊢ A2 w (↑e) 0 * M 0 ↑k + A2 w (↑e) 1 * M 1 ↑k - (A2 w (↑e) 0 * C2 w 0 ↑k + A2 w (↑e) 1 * C2 w 1 ↑k) = A2 w (↑e) 0 * (M 0 ↑k - C2 w 0 ↑k) + A2 w (↑e) 1 * (M 1 ↑k - C2 w 1 ↑k) -/ ring
  have cC (w z) (e f : Fin 2) : cov (square 2 K) (square 2 (A2 w) e) (square 2 (A2 z) f) = co w e z f := by simp only [co, Finset.sum_range]; /-> ⊢ cov (square 2 K) (square 2 (A2 w) e) (square 2 (A2 z) f) = ∑ i, ∑ i_1, A2 w ↑e ↑i * K ↑i ↑i_1 * A2 z ↑f ↑i_1 -/ rfl
  have cV : cov (square 2 K) (fun e => uu a e) (fun e => uu a e) = va a := by simp only [va, Finset.sum_range]; /-> ⊢ (cov (square 2 K) (fun e => uu a ↑e) fun e => uu a ↑e) = ∑ i, ∑ i_1, uu a ↑i * K ↑i ↑i_1 * uu a ↑i_1 -/ rfl
  have cD : ‖combo (fun e : Fin 2 => uu a e) (points 2 M)-pt (cz a)‖^2 = dd a := by simp only [dd, Finset.sum_range, nsq]; /-> ⊢ ∑ x, (… - pt (cz a)).ofLp x ^ 2 = ∑ i, (∑ i_1, uu a ↑i_1 * M ↑i_1 ↑i - cz a ↑i) ^ 2 -/ simp [combo, points, pt]
  congr 1
  --> ⊢ s = Real.exp (∑ i ∈ range 2, ∑ k ∈ range 3, (C2 g i k - C2 h i k) * ∑ j ∈ range 2, A2 g i j * (M j k - C2 g j k)) * √(Real.pi ^ 2 / ∏ k ∈ range 2, eliminate C k k k) ^ 3
  · simp only [hU, s, prod_range_succ, prod_range_zero, one_mul]; /-> ⊢ Real.exp (∑ i ∈ range 2, ∑ k ∈ range 3, (C2 g i k - C2 h i k) * U g i k) * √(Real.pi ^ 2 / (C 0 0 * E 1 1)) ^ 3 = Real.exp (∑ i ∈ range 2, ∑ k ∈ range 3, (C2 g i k - C2 h i k) * U g i k) * √(Real.pi ^ 2 / (eliminate C 0 0 0 * eliminate C 1 1 1)) ^ 3 -/ rfl
  --> ⊢ (if m = 0 then 1 else …) = …
  clear_value U co va dd M K
  split_ifs
  --> h✝ : m = 0  ⊢ 1 = avg (square 2 K) (points 2 M) fun x => 1
  · simp [avg_const pk]
  --> h✝¹ : ¬m = 0;  h✝ : m = 1  ⊢ tt g = avg (square 2 K) (points 2 M) (q2 g)
  · unfold q2; rw [avg_sum pk _ (by intros; fun_prop)]; simp only [avg_l pk, cU, cC]; /-> ⊢ tt g = ∑ x, (3 * A2 g ↑x ↑x - 2 * (‖pt (U g ↑x)‖ ^ 2 + 3 / 2 * co g (↑x) g ↑x)) -/ simp [tt, Finset.sum_range, nsq, pt]
  --> h✝² : ¬m = 0;  h✝¹ : ¬m = 1;  h✝ : m = 2
  --> ⊢ … = avg (square 2 K) (points 2 M) fun x => q2 g x * q2 h x
  · simp only [q2, sum_mul_sum, ← Fintype.sum_prod_type']; rw [avg_sum pk _ (by intros; /-> i✝ : Fin 2 × Fin 2;  a✝ : i✝ ∈ univ  ⊢ Weight fun x => (3 * A2 g ↑i✝.1 ↑i✝.1 - 2 * ‖combo (square 2 (A2 g) i✝.1) x - combo (square 2 (A2 g) i✝.1) (points 2 (C2 g))‖ ^ 2) * (3 * A2 h ↑i✝.2 ↑i✝.2 - 2 * ‖combo (square 2 (A2 h) i✝.2) x - combo (square 2 (A2 h) i✝.2) (points 2 (C2 h))‖ ^ 2) -/ fun_prop)]
    --> ⊢ … = ∑ i, avg (square 2 K) (points 2 M) fun x => (3 * A2 g ↑i.1 ↑i.1 - 2 * ‖combo (square 2 (A2 g) i.1) x - combo (square 2 (A2 g) i.1) (points 2 (C2 g))‖ ^ 2) * (3 * A2 h ↑i.2 ↑i.2 - 2 * ‖combo (square 2 (A2 h) i.2) x - combo (square 2 (A2 h) i.2) (points 2 (C2 h))‖ ^ 2)
    simp only [avg_ll pk, cU, cC]; simp [tt, Finset.sum_range, nsq, inn, pt, Fintype.sum_prod_type]; ring
  --> h✝³ : ¬m = 0;  h✝² : ¬m = 1;  h✝¹ : ¬m = 2;  h✝ : m = 3
  --> ⊢ qm_avg_inv (va a) (dd a) = avg (square 2 K) (points 2 M) (di a)
  · rw [← cV, ← cD]; /-> ⊢ qm_avg_inv (cov (square 2 K) (fun e => uu a ↑e) fun e => uu a ↑e) (‖combo (fun e => uu a ↑e) (points 2 M) - pt (cz a)‖ ^ 2) = … -/ exact (avg_inv pk (uu_ne a) _ _).symm
  --> h✝³ : ¬m = 0;  h✝² : ¬m = 1;  h✝¹ : ¬m = 2;  h✝ : ¬m = 3
  --> ⊢ avr (va a) (dd a) = avg (square 2 K) (points 2 M) (ds a)
  · rw [← cV, ← cD]; /-> ⊢ avr (cov (square 2 K) (fun e => uu a ↑e) fun e => uu a ↑e) (‖combo (fun e => uu a ↑e) (points 2 M) - pt (cz a)‖ ^ 2) = … -/ exact (avg_r pk (uu_ne a) _ _).symm
lemma K2_0 (a g h) : K2 0 a g h = S (g2 g) (g2 h) := by simp [K2_eq, V, S]
lemma K2_1 (a g h) : K2 1 a g h = T2 (g2 g) (g2 h) := by simp [K2_eq, V, S, tl2 g (dg2 h), l2, mul_assoc]
lemma K2_2 (a g h) : K2 2 a g h = S (l2 g) (l2 h) := by simp [K2_eq, V, S, l2]; congr 1; ext; /-> x✝ : Config 2  ⊢ q2 g x✝ * q2 h x✝ * (g2 g x✝ * g2 h x✝) = q2 g x✝ * g2 g x✝ * (q2 h x✝ * g2 h x✝) -/ ring
lemma K2_3 (a g h) : K2 3 a g h = V (di a) (g2 g) (g2 h) := by simp [K2_eq]
lemma K2_4 (a g h) : K2 4 a g h = V (ds a) (g2 g) (g2 h) := by simp [K2_eq]
lemma g2_prod {i k} (a : i < nc) (b : k < nc) : g2 (i*nc+k) = ten (g1 i) (g1 k) := by
  have := H.1.2.2.2.1 i a k b
  --> this : A2 (i * nc + k) 0 0 = ex1 i ∧ A2 (i * nc + k) 0 1 = 0 ∧ A2 (i * nc + k) 1 1 = ex1 k ∧ ∀ x < 3, C2 (i * nc + k) 0 x = ce1 i x ∧ C2 (i * nc + k) 1 x = ce1 k x
  try simp only [and_assoc] at this
  obtain ⟨p, q, r, s⟩ := this
  --> p : A2 (i * nc + k) 0 0 = ex1 i;  q : A2 (i * nc + k) 0 1 = 0;  r : A2 (i * nc + k) 1 1 = ex1 k
  --> s : ∀ x < 3, C2 (i * nc + k) 0 x = ce1 i x ∧ C2 (i * nc + k) 1 x = ce1 k x
  ext x; simp only [g2_ap, ten, g1, G1, ← Real.exp_add, p, q, r, s _ (Fin.is_lt _), nsq]; congr 1; simp [Fin.sum_univ_three, pt]; /-> x : Config 2  ⊢ (long) -/ ring
lemma pca {e} (he : e < 2) (j i) : 0 < A2 j (1-e) (1-e) + ex1 i ∧ 0 < ca e j i := by
  obtain ⟨a, b⟩ := p2' j; have p := p1 i
  --> a : 0 < A2 j 0 0;  b : A2 j 0 1 ^ 2 < A2 j 0 0 * A2 j 1 1;  p : 0 < ex1 i
  have c : 0 < A2 j 1 1 := pos_of_mul_pos_right ((sq_nonneg _).trans_lt b) a.le
  interval_cases e <;> simp only [ca, Nat.sub_zero, Nat.sub_self] <;> refine ⟨by positivity, ?_⟩ <;>
    rw [sub_pos, div_lt_iff₀ (by positivity)] <;> nlinarith
lemma drg {e} (he : e < 2) (j i) : D (rg e j i) := dG1 (pca he j i).2 _
lemma red_g {e} (he : e < 2) (j i) : red (g1 i) (se e (g2 j)) = cw e j i • rg e j i := by
  obtain ⟨k0, E0⟩ := pca he j i
  --> k0 : 0 < A2 j (1 - e) (1 - e) + ex1 i;  E0 : 0 < ca e j i
  have ap (y z) : se e (g2 j) ![y,z] = Real.exp (-∑ k : Fin 3, (A2 j e e*(y k-C2 j e k)^2+2*A2 j 0 1*(y k-C2 j e k)*(z k-C2 j (1-e) k)+A2 j (1-e) (1-e)*(z k-C2 j (1-e) k)^2)) := by
    interval_cases e; simp [se, g2_ap]; simp only [se, one_ne_zero, if_false, sw_ap, g2_ap]; congr! 3; simp; /-> he : 1 < 2;  k0 : 0 < A2 j (1 - 1) (1 - 1) + ex1 i;  E0 : 0 < ca 1 j i;  x✝ : Fin 3;  a✝ : x✝ ∈ univ  ⊢ A2 j 0 0 * (z.ofLp x✝ - C2 j 0 ↑x✝) ^ 2 + 2 * A2 j 0 1 * (z.ofLp x✝ - C2 j 0 ↑x✝) * (y.ofLp x✝ - C2 j 1 ↑x✝) + A2 j 1 1 * (y.ofLp x✝ - C2 j 1 ↑x✝) ^ 2 = A2 j 1 1 * (y.ofLp x✝ - C2 j 1 ↑x✝) ^ 2 + 2 * A2 j 0 1 * (y.ofLp x✝ - C2 j 1 ↑x✝) * (z.ofLp x✝ - C2 j 0 ↑x✝) + A2 j 0 0 * (z.ofLp x✝ - C2 j 0 ↑x✝) ^ 2 -/ ring
  have ea : A2 j e e = ca e j i+A2 j 0 1^2/(A2 j (1-e) (1-e)+ex1 i) := by simp [ca]
  ext y
  --> y : Space  ⊢ red (g1 i) (se e (g2 j)) y = (cw e j i • rg e j i) y
  let m : Space := WithLp.toLp 2 fun k => C2 j (1-e) k+(ex1 i*(ce1 i k-C2 j (1-e) k)-A2 j 0 1*(y k-C2 j e k))/(A2 j (1-e) (1-e)+ex1 i)
  have I : ∫ z : Space, Real.exp (-(A2 j (1-e) (1-e)+ex1 i)*‖z-m‖^2) = √(Real.pi/(A2 j (1-e) (1-e)+ex1 i))^3 := by
    rw [integral_sub_right_eq_self (fun z : Space => Real.exp (-(A2 j (1-e) (1-e)+ex1 i)*‖z‖^2)), GaussianFourier.integral_rexp_neg_mul_sq_norm k0,
      Real.rpow_div_two_eq_sqrt _ (by positivity)]; /-> ⊢ … ^ ↑(Module.finrank ℝ Space) = √(Real.pi / (A2 j (1 - e) (1 - e) + ex1 i)) ^ 3 -/ simp
  simp only [Pi.smul_apply, smul_eq_mul, cw, ← I, ← integral_mul_const, red, ap, g1, rg, G1, ← Real.exp_add]
  congr 1; ext z; congr 1
  --> z : Space  ⊢ (long)
  simp only [nsq, Finset.sum_range, mul_sum, ← sum_neg_distrib, ← sum_add_distrib]; refine sum_congr rfl fun k _ => ?_
  --> k : Fin 3;  x✝ : k ∈ univ  ⊢ (long)
  simp only [m, pt, PiLp.sub_apply, cc, ctau, ea]; field_simp; ring
lemma kC_eq {e f} (he : e < 2) (hf : f < 2) (m j i l k) : Bm m (rg e j i) (rg f l k) = rpi^3*kC m e j i f l k := by
  rw [rg, rg, Bm_G m (pca he j i).2 (pca hf l k).2, pt_d]; /-> ⊢ rpi ^ 3 * kS m (ca e j i) (ca f l k) (∑ k_1 ∈ range 3, (cc e j i k_1 - cc f l k k_1) ^ 2) = rpi ^ 3 * kC m e j i f l k -/ simp [kC, sum_range_succ, sq]
lemma kD_eq {e} (he : e < 2) (m j i k) : kD m e j i k = cw e j i*Bm m (rg e j i) (g1 k) := by
  rw [rg, g1, Bm_G m (pca he j i).2 (p1 k), pt_d]; /-> ⊢ kD m e j i k = cw e j i * (rpi ^ 3 * kS m (ca e j i) (ex1 k) (∑ k_1 ∈ range 3, (cc e j i k_1 - ce1 k k_1) ^ 2)) -/ rfl
end LN
end
end

-- Module One
def One.Facts : Prop :=
  (((0 : ℝ) < Numerics.«pn») ∧ ((Numerics.«npp» ≤ Numerics.«nc») ∧ (Numerics.«nc» ≤ Numerics.«nb»))) ∧
  (∀ «t» : ℕ, «t» < (6 : ℕ) → (((0 : ℝ) < (Numerics.«op» «t» (4 : ℕ))) ∧ (((0 : ℝ) < (Numerics.«op» «t» (5 : ℕ))) ∧ (((0 : ℝ) < (Numerics.«op» «t» (6 : ℕ))) ∧ (∀ «a» : ℕ, … (the rest restates the numerics in Lean)
section
noncomputable section
namespace LN
open Finset QM Numerics
section
variable {X : Type} [AddCommGroup X] [Module ℝ X] {P : X → Prop} {B : X → X → ℝ} {u v : ℕ → X} {f : X}
def lin (n : ℕ) (c : ℕ → ℝ) (u : ℕ → X) := ∑ i ∈ range n, c i • u i
lemma _root_.QM.IsSubspace.li (H : IsSubspace P) (h : ∀ i, P (u i)) {n c} : P (lin n c u) := H.sum (fun i _ => h i) _
lemma _root_.QM.IsForm.L (H : IsForm P B) (h : ∀ i, P (u i)) (a : P f) (n c) : B (lin n c u) f = ∑ i ∈ range n, c i*B (u i) f := H.ll _ _ a h
lemma _root_.QM.IsForm.R (H : IsForm P B) (a : P f) (h : ∀ i, P (u i)) (n c) : B f (lin n c u) = ∑ i ∈ range n, c i*B f (u i) := H.lr _ _ a h
lemma _root_.QM.IsForm.LR (H : IsForm P B) (h : ∀ i, P (u i)) (k : ∀ i, P (v i)) (n c m d) :
    B (lin n c u) (lin m d v) = ∑ i ∈ range n, c i*∑ j ∈ range m, d j*B (u i) (v j) := H.bi _ _ _ _ h k
lemma _root_.QM.IsForm.Q (H : IsForm P B) (h : ∀ i, P (u i)) (k : ∀ i, P (v i)) (n c) :
    quad n (fun i j => B (u i) (v j)) c = B (lin n c u) (lin n c v) := H.qu _ _ h k
lemma lin_lin (n m x) (C : ℕ → ℕ → ℝ) : lin n (fun j => ∑ a ∈ range m, x a*C a j) u = lin m x fun a => lin n (C a) u := by
  simp only [lin, sum_smul, smul_sum, mul_smul]; /-> ⊢ ∑ x_1 ∈ range n, ∑ x_2 ∈ range m, x x_2 • C x_2 x_1 • u x_1 = ∑ i ∈ range m, ∑ x_1 ∈ range n, x i • C i x_1 • u x_1 -/ exact sum_comm
lemma lin_ext {n m} (h : m ≤ n) (c : ℕ → ℝ) : lin n (fun j => if j < m then c j else 0) u = lin m c u := by
  simp only [lin, ite_smul, zero_smul, ← sum_filter]; congr 1; ext; simp; /-> ⊢ a✝ < m → a✝ < n -/ omega
lemma lin_add (n) (c d : ℕ → ℝ) : lin n (fun j => c j+d j) u = lin n c u+lin n d u := by simp only [lin, add_smul, sum_add_distrib]
lemma lin_sub (n) (c d : ℕ → ℝ) : lin n (fun j => c j-d j) u = lin n c u-lin n d u := by simp only [lin, sub_smul, sum_sub_distrib]
lemma lin_mul (n) (t : ℝ) (c : ℕ → ℝ) : lin n (fun j => t*c j) u = t • lin n c u := by simp only [lin, smul_sum, mul_smul]
lemma lin_sum (n m) (C : ℕ → ℕ → ℝ) : lin n (fun j => ∑ a ∈ range m, C a j) u = ∑ a ∈ range m, lin n (C a) u := by
  simp only [lin, sum_smul]; /-> ⊢ ∑ x ∈ range n, ∑ i ∈ range m, C i x • u x = ∑ a ∈ range m, ∑ i ∈ range n, C a i • u i -/ exact sum_comm
end
lemma quad_dg (n) (d : ℝ) (x) : quad n (fun i j => if i = j then d else 0) x = d*∑ i ∈ range n, x i^2 := by rw [quad_diagonal (fun _ => d), mul_sum]
lemma T_nn (u : F1) : 0 ≤ T1 u u := mul_nonneg (by norm_num) (sum_nonneg fun _ _ => S_nn _)
lemma iv_nn (R) (u : F1) : 0 ≤ V (iv R) u u := V_nn (fun _ => by unfold iv; positivity) u
def ob (a : ℕ) : F1 := lin nc (oc a) g1
def sv (l : ℕ) : F1 := lin nb (svec l) g1
def vf (t r i : ℕ) : F1 := lin nb (vec t r i) g1
def Q1 (t : ℕ) (f g : F1) := op t 0*T1 f g - op t 1*V (iv RN) f g - op t 2*V (iv RL) f g + op t 3*S f g
  + ∑ a ∈ range (nw t), wo t a*(S (ob a) f*S (ob a) g) + ∑ l ∈ range (ns t), S (sv l) f*S (sv l) g
def r1 (t : ℕ) (f : F1) := op t 6*S f f + op t 4*V (iv RN) f f + op t 5*V (iv RL) f f
variable [Fact Gau.Facts]
lemma dob (a) : D (ob a) := subD.li dg1
lemma dsv (a) : D (sv a) := subD.li dg1
lemma dvf (t r i) : D (vf t r i) := subD.li dg1
lemma rob (a) : Rapid (ob a) := (dob a).r
lemma OS_eq {m} (h : m < 2) (a b) : OS m a b = Bm m (ob a) (ob b) := by
  rw [ob, ob, (fB m).LR dg1 dg1]; /-> ⊢ OS m a b = ∑ i ∈ range nc, oc a i * ∑ j ∈ range nc, oc b j * Bm m (g1 i) (g1 j) -/ interval_cases m <;> simp [OS, K1_0, K1_1, Bm]
lemma OS_0 (a b) : OS 0 a b = S (ob a) (ob b) := OS_eq (by decide) a b
lemma fQ1 (t) : IsForm D (Q1 t) := (((((fT1.mul _).sub ((fV (wiv _)).d.mul _)).sub ((fV (wiv _)).d.mul _)).add (fS.d.mul _)).add
  (.sum subD fun a _ => (fO (rob a)).d.mul _)).add (.sum subD fun a _ => (fO (dsv a).r).d)
lemma OU_eq (t i a) : OU t i a = S (ob a) (vf t 0 i) := by rw [ob, vf, fS.LR rg1 rg1]; /-> ⊢ OU t i a = ∑ i_1 ∈ range nc, oc a i_1 * ∑ j ∈ range nb, vec t 0 i j * S (g1 i_1) (g1 j) -/ simp [OU, SU, vec, K1_0]
lemma SS_eq (t i a) : SS t i a = S (sv a) (vf t 0 i) := by rw [sv, vf, fS.LR rg1 rg1]; /-> ⊢ SS t i a = ∑ i_1 ∈ range nb, svec a i_1 * ∑ j ∈ range nb, vec t 0 i j * S (g1 i_1) (g1 j) -/ simp [SS, SU, vec, K1_0]
lemma BM_eq {m B} (F : IsForm D B) (h : ∀ i j, K1 m i j = B (g1 i) (g1 j)) (t r s i k) : BM t m r s i k = B (vf t r i) (vf t s k) := by
  rw [vf, vf, F.LR dg1 dg1]; /-> ⊢ BM t m r s i k = ∑ i_1 ∈ range nb, vec t r i i_1 * ∑ j ∈ range nb, vec t s k j * B (g1 i_1) (g1 j) -/ simp only [BM, HP, h]
lemma oQ_eq (t i k) : oQ t i k = Q1 t (vf t 0 i) (vf t 0 k) := by
  simp only [oQ, Q1, OU_eq, SS_eq, BM_eq fS.d K1_0, BM_eq fT1 K1_1, BM_eq (fV (wiv _)).d fun i j => (K1_v i j).1, BM_eq (fV (wiv _)).d fun i j => (K1_v i j).2.1]
variable [H : Fact One.Facts]
lemma ob0 : ob 0 = lin npp (oc 0) g1 := by
  rw [← lin_ext H.1.1.2.1, ob]; congr 1; ext j; /-> j : ℕ  ⊢ oc 0 j = if j < npp then oc 0 j else 0 -/ simp +contextual [oc]
lemma np1 : S (ob 0) (ob 0) = 1 := by
  have p : 0 < pn := by simpa using H.1.1.1
  have : ob 0 = (√pn)⁻¹ • lin npp (oraw 0) g1 := by
    rw [← lin_mul, ← lin_ext H.1.1.2.1, ob]; congr 1; ext j; /-> j : ℕ  ⊢ oc 0 j = if j < npp then (√pn)⁻¹ * oraw 0 j else 0 -/ simp [oc, div_eq_inv_mul]
  have r : Rapid (lin npp (oraw 0) g1) := subR.li rg1
  rw [this, fS.ml _ (subR.sm _ r) r, fS.mr _ r r, fS.LR rg1 rg1]; simp only [← K1_0]
  --> ⊢ (√pn)⁻¹ * ((√pn)⁻¹ * ∑ x ∈ range npp, oraw 0 x * ∑ x_1 ∈ range npp, oraw 0 x_1 * K1 0 x x_1) = 1
  change _*(_*pn) = 1
  --> ⊢ (√pn)⁻¹ * ((√pn)⁻¹ * pn) = 1
  rw [← mul_assoc, ← mul_inv, Real.mul_self_sqrt p.le, inv_mul_cancel₀ p.ne']
lemma res1 {t} (ht : t < 6) (n c) {f} (hf : D f) :
    2*(∑ i ∈ range n, c i*Q1 t (vf t 0 i) f - ∑ i ∈ range n, c i*S (sv (so t+i)) f) - quad n (oG t) c ≤ r1 t f := by
  obtain ⟨e1, e2, e3, -⟩ := H.1.2.1 t ht
  --> e1 : 0 < op t 4;  e2 : 0 < op t 5;  e3 : 0 < op t 6
  let L i := lin nb (vec t 0 i) l1
  have rL i : Rapid (L i) := subR.li rl1
  have rv r i := (dvf t r i).r
  --> rv : ∀ (r i : ℕ), Rapid (vf t r i)
  have tL (i) {g} (h : D g) : T1 (vf t 0 i) g = S (L i) g := by rw [vf, fT1.L dg1 h, fS.L rl1 h.r]; /-> ⊢ ∑ i_1 ∈ range nb, vec t 0 i i_1 * T1 (g1 i_1) g = ∑ i_1 ∈ range nb, vec t 0 i i_1 * S (l1 i_1) g -/ simp only [tl1 _ h]
  have b2 (i k) : BM t 2 0 0 i k = S (L i) (L k) := by rw [fS.LR rl1 rl1]; /-> ⊢ BM t 2 0 0 i k = ∑ i_1 ∈ range nb, vec t 0 i i_1 * ∑ j ∈ range nb, vec t 0 k j * S (l1 i_1) (l1 j) -/ simp only [BM, HP, K1_2]
  have wr (R : Space) : Weight fun y : Space => ‖y-R‖ := by fun_prop
  have q (i) : Q1 t (vf t 0 i) f = op t 0*S (L i) f - op t 1*V (iv RN) (vf t 0 i) f - op t 2*V (iv RL) (vf t 0 i) f
      + S (vf t 3 i) f - S (vf t 1 i) f - S (vf t 2 i) f + S (sv (so t+i)) f := by
    have : vf t 3 i = vf t 1 i+vf t 2 i+op t 3 • vf t 0 i+lin (nw t) (fun a => wo t a*OU t i a) ob+lin (ns t) (SS t i) sv-sv (so t+i) := by
      unfold vf vec; simp only [Nat.reduceLT, if_true, if_false, lin_sub, lin_add, lin_lin, lin_mul, Nat.cast_zero, lin_ext H.1.1.2.2]; /-> ⊢ ((lin nb (ovec t 1 i) g1 + lin nb (ovec t 2 i) g1 + op t 3 • lin nb (ovec t 0 i) g1 + lin (nw t) (fun a => wo t a * OU t i a) fun a => lin nc (oc a) g1) + lin (ns t) (SS t i) fun a => lin nb (svec a) g1) - lin nb (svec (so t + i)) g1 = lin nb (fun j => ovec t 1 i j) g1 + lin nb (fun j => ovec t 2 i j) g1 + op t 3 • lin nb (fun j => ovec t 0 i j) g1 + … + lin (ns t) (SS t i) sv - sv (so t + i) -/ rfl
    rw [this]
    --> ⊢ Q1 t (vf t 0 i) f = … + S (vf t 1 i + vf t 2 i + op t 3 • vf t 0 i + lin (nw t) (fun a => wo t a * OU t i a) ob + lin (ns t) (SS t i) sv - sv (so t + i)) f - S (vf t 1 i) f - S (vf t 2 i) f + S (sv (so t + i)) f
    have r := hf.r; have rs i := (dsv i).r
    --> r : Rapid f;  rs : ∀ (i : ℕ), Rapid (sv i)
    simp (disch := repeat' first | assumption | apply rv | apply rs | apply subR.li rob | apply subR.li rs | apply subR.ad | apply subR.sm) only [fS.sl, fS.al, fS.ml]
    --> ⊢ Q1 t (vf t 0 i) f = … + (S (vf t 1 i) f + S (vf t 2 i) f + op t 3 * S (vf t 0 i) f + S (lin (nw t) (fun a => wo t a * OU t i a) ob) f + S (lin (ns t) (SS t i) sv) f - S (sv (so t + i)) f) - S (vf t 1 i) f - S (vf t 2 i) f + S (sv (so t + i)) f
    simp only [fS.L rob r, fS.L rs r, Q1, tL i hf, OU_eq, SS_eq, mul_assoc]; ring
  have rl r : Rapid (lin n c (vf t r)) := subR.li (rv r)
  have rM : Rapid (lin n c L) := subR.li rL
  have co (R : Space) {ε} (e : 0 < ε) (q r) := coul (wr R) (wiv R) ((volume.ae_ne R).mono fun _ h => by simpa [sub_eq_zero] using h) e q (rl 0) (rl r) hf.r
  --> co : ∀ (R : Space) {ε : ℝ}, 0 < ε → ∀ (q : ℝ) (r : ℕ), 2 * (q * V (fun x => 1 / ‖x - R‖) (lin n c (vf t 0)) f - S (lin n c (vf t r)) f) - (q ^ 2 / ε * V (fun x => 1 / ‖x - R‖) (lin n c (vf t 0)) (lin n c (vf t 0)) - 2 * (q / ε) * S (lin n c (vf t 0)) (lin n c (vf t r)) + 1 / ε * V (fun y => ‖y - R‖) (lin n c (vf t r)) (lin n c (vf t r))) ≤ ε * V (fun x => 1 / ‖x - R‖) f f
  have a := co RN e1 (-op t 1) 1; have b := co RL e2 (-op t 2) 2
  --> a : 2 * (-op t 1 * V (fun x => 1 / ‖x - RN‖) (lin n c (vf t 0)) f - S (lin n c (vf t 1)) f) - ((-op t 1) ^ 2 / op t 4 * V (fun x => 1 / ‖x - RN‖) (lin n c (vf t 0)) (lin n c (vf t 0)) - 2 * (-op t 1 / op t 4) * S (lin n c (vf t 0)) (lin n c (vf t 1)) + 1 / op t 4 * V (fun y => ‖y - RN‖) (lin n c (vf t 1)) (lin n c (vf t 1))) ≤ op t 4 * V (fun x => 1 / ‖x - RN‖) f f
  --> b : 2 * (-op t 2 * V (fun x => 1 / ‖x - RL‖) (lin n c (vf t 0)) f - S (lin n c (vf t 2)) f) - ((-op t 2) ^ 2 / op t 5 * V (fun x => 1 / ‖x - RL‖) (lin n c (vf t 0)) (lin n c (vf t 0)) - 2 * (-op t 2 / op t 5) * S (lin n c (vf t 0)) (lin n c (vf t 2)) + 1 / op t 5 * V (fun y => ‖y - RL‖) (lin n c (vf t 2)) (lin n c (vf t 2))) ≤ op t 5 * V (fun x => 1 / ‖x - RL‖) f f
  simp only [show ∀ R : Space, (fun x => 1/‖x-R‖) = iv R from fun _ => rfl] at a b
  --> a : 2 * (-op t 1 * V (iv RN) (lin n c (vf t 0)) f - S (lin n c (vf t 1)) f) - ((-op t 1) ^ 2 / op t 4 * V (iv RN) (lin n c (vf t 0)) (lin n c (vf t 0)) - … + …) ≤ op t 4 * V (iv RN) f f
  --> b : 2 * (-op t 2 * V (iv RL) (lin n c (vf t 0)) f - S (lin n c (vf t 2)) f) - ((-op t 2) ^ 2 / op t 5 * V (iv RL) (lin n c (vf t 0)) (lin n c (vf t 0)) - … + …) ≤ op t 5 * V (iv RL) f f
  have s := S_tan e3 (subR.ad (subR.sm (op t 0) rM) (subR.sm 1 (rl 3))) hf.r
  --> s : 2 * S (op t 0 • lin n c L + 1 • lin n c (vf t 3)) f - 1 / op t 6 * S (op t 0 • lin n c L + 1 • lin n c (vf t 3)) (op t 0 • lin n c L + 1 • lin n c (vf t 3)) ≤ op t 6 * S f f
  rw [fS.sq2 _ _ rM (rl 3), one_smul, fS.al hf.r (subR.sm _ rM) (rl 3), fS.ml _ hf.r rM] at s
  --> s : 2 * (op t 0 * S (lin n c L) f + S (lin n c (vf t 3)) f) - 1 / op t 6 * (op t 0 ^ 2 * S (lin n c L) (lin n c L) + 2 * op t 0 * 1 * S (lin n c L) (lin n c (vf t 3)) + 1 ^ 2 * S (lin n c (vf t 3)) (lin n c (vf t 3))) ≤ op t 6 * S f f
  unfold oG
  --> ⊢ … - quad n (fun i k => 1 / op t 6 * (op t 0 ^ 2 * BM t 2 0 0 i k + 2 * op t 0 * BM t 1 0 3 i k + BM t 0 3 3 i k) + 1 / op t 4 * (op t 1 ^ 2 * BM t 3 0 0 i k + 2 * op t 1 * BM t 0 0 1 i k + BM t 5 1 1 i k) + 1 / op t 5 * (op t 2 ^ 2 * BM t 4 0 0 i k + 2 * op t 2 * BM t 0 0 2 i k + BM t 6 2 2 i k)) c ≤ r1 t f
  simp only [quad_add, quad_mul]
  --> ⊢ … - (1 / op t 6 * (op t 0 ^ 2 * quad n (BM t 2 0 0) c + 2 * op t 0 * quad n (BM t 1 0 3) c + quad n (BM t 0 3 3) c) + 1 / op t 4 * (op t 1 ^ 2 * quad n (BM t 3 0 0) c + 2 * op t 1 * quad n (BM t 0 0 1) c + quad n (BM t 5 1 1) c) + 1 / op t 5 * (op t 2 ^ 2 * quad n (BM t 4 0 0) c + 2 * op t 2 * quad n (BM t 0 0 2) c + quad n (BM t 6 2 2) c)) ≤ r1 t f
  rw [funext₂ b2, funext₂ (BM_eq fT1 K1_1 t 0 3)]
  --> ⊢ … - (1 / op t 6 * (op t 0 ^ 2 * quad n (fun a b => S (L a) (L b)) c + 2 * op t 0 * quad n (fun a b => T1 (vf t 0 a) (vf t 3 b)) c + quad n (BM t 0 3 3) c) + … + …) ≤ r1 t f
  simp only [funext₂ (BM_eq fS.d K1_0 t _ _), tL _ (dvf _ _ _), funext₂ (BM_eq (fV (wiv _)).d (fun i j => (K1_v i j).1) t _ _), funext₂ (BM_eq (fV (wiv _)).d (fun i j => (K1_v i j).2.1) t _ _),
    funext₂ (BM_eq (fV (wr _)).d (fun i j => (K1_v i j).2.2.1) t _ _), funext₂ (BM_eq (fV (wr _)).d (fun i j => (K1_v i j).2.2.2) t _ _),
    fS.Q rL rL, fS.Q rL (rv _), fS.Q (rv _) (rv _), (fV (wiv _)).Q (rv _) (rv _), (fV (wr _)).Q (rv _) (rv _)]
  simp only [fS.L rL hf.r, fS.L (rv _) hf.r, (fV (wiv _)).L (rv _) hf.r] at a b s
  --> a : 2 * (-op t 1 * ∑ i ∈ range n, c i * V (iv RN) (vf t 0 i) f - ∑ i ∈ range n, c i * S (vf t 1 i) f) - … ≤ op t 4 * V (iv RN) f f
  --> b : 2 * (-op t 2 * ∑ i ∈ range n, c i * V (iv RL) (vf t 0 i) f - ∑ i ∈ range n, c i * S (vf t 2 i) f) - … ≤ op t 5 * V (iv RL) f f
  --> s : 2 * (op t 0 * ∑ i ∈ range n, c i * S (L i) f + ∑ i ∈ range n, c i * S (vf t 3 i) f) - … ≤ op t 6 * S f f
  --> ⊢ (long)
  simp only [q, mul_add, mul_sub, sum_add_distrib, sum_sub_distrib, mul_left_comm (c _), ← mul_sum, r1]
  linear_combination a+b+s
lemma atom {t} (ht : t < 2) {f} (hf : D f) : 0 ≤ Q1 t f f + (r1 t f + ∑ i ∈ range 14, S (sv (so t+i)) f^2) := by
  obtain ⟨a, b, c, d, e⟩ := H.1.2.2.1 t ht
  --> a : 0 < op t 0;  b : 0 < op t (1 + t);  c : op t (2 - t) = 0
  --> d : op t (1 + t) ^ 2 / (32 * op t 0) ≤ op t 3
  --> e : psd 14 fun i k => -oQ t i k - (oG t i k + ↑(if i = k then 1 else 0)) - if i = k then 1e-3 else 0
  refine indexLE_zero.1 ((fQ1 t).goerisch (n := 14) (k := 0) (r := fun f => r1 t f + ∑ i ∈ range 14, S (sv (so t+i)) f^2)
    ?_ (fun i _ => dvf t 0 i) (G := fun i k => oG t i k + if i = k then 1 else 0) (ε := 0.001) (by norm_num) (by simp [r1, S, V]) (fun f hf c => ?_)
    (psd_congr e fun i _ j _ => by norm_num [oQ_eq])) f hf
  --> ⊢ IndexLE D (fun f => Q1 t f f) (0 + 14)
  · refine (hyd a b (if t = 0 then RN else RL)).mono fun u h => ⟨h, fun z => ?_⟩
    --> u : Space → ℝ;  h : D u
    --> z : 0 ≤ op t 0 * T1 u u - op t (1 + t) * V (iv (if t = 0 then RN else RL)) u u + op t (1 + t) ^ 2 / (32 * op t 0) * S u u
    --> ⊢ 0 ≤ Q1 t u u
    have := mul_le_mul_of_nonneg_right d (S_nn u)
    --> this : op t (1 + t) ^ 2 / (32 * op t 0) * S u u ≤ op t 3 * S u u
    interval_cases t <;> simp at c z this <;> simp [Q1, nw, ns, c] <;> linarith
  --> hf✝ : D f✝;  c : ℕ → ℝ
  --> ⊢ 2 * ∑ i ∈ range 14, c i * Q1 t (vf t 0 i) f - quad 14 (fun i k => oG t i k + if i = k then 1 else 0) c ≤ r1 t f + …
  · have x := res1 (t := t) (by omega) 14 c hf
    --> x : 2 * (∑ i ∈ range 14, c i * Q1 t (vf t 0 i) f - ∑ i ∈ range 14, c i * S (sv (so t + i)) f) - quad 14 (oG t) c ≤ r1 t f
    have y := sum_le_sum fun i (_ : i ∈ range 14) => two_mul_le_add_sq (c i) (S (sv (so t+i)) f)
    --> y : ∑ i ∈ range 14, 2 * c i * S (sv (so t + i)) f ≤ ∑ i ∈ range 14, (c i ^ 2 + S (sv (so t + i)) f ^ 2)
    simp only [sum_add_distrib, mul_assoc, ← mul_sum] at y
    --> y : 2 * ∑ i ∈ range 14, c i * S (sv (so t + i)) f ≤ ∑ x ∈ range 14, c x ^ 2 + ∑ x ∈ range 14, S (sv (so t + x)) f ^ 2
    rw [quad_add, quad_dg]; /-> ⊢ … - (quad 14 (oG t) c + 1 * ∑ i ∈ range 14, c i ^ 2) ≤ … -/ linarith
theorem one {t} (h2 : 2 ≤ t) (ht : t < 6) {x y c} (hx : x ≤ op t 1-op t 4 ∧ y ≤ op t 2-op t 5 ∧ op t 3+op t 6 ≤ c) (f) (hf : D f) :
    0 ≤ h1 x y c f f + ∑ a ∈ range (nw t), wo t a*(S (ob a) f*S (ob a) f) := by
  obtain ⟨a, b, c, d, e, g⟩ := (H.1.2.2.2.1 t ht).resolve_left (by omega)
  --> hx : x ≤ op t 1 - op t 4 ∧ y ≤ op t 2 - op t 5 ∧ op t 3 + op t 6 ≤ c✝;  a : op t 0 = 1
  --> b : op 0 0 + op 1 0 ≤ 1;  c : op t 1 ≤ op 0 1 - op 0 4 + op 1 1 - op 1 4
  --> d : op t 2 ≤ op 0 2 - op 0 5 + op 1 2 - op 1 5;  e : op 0 3 + op 0 6 + op 1 3 + op 1 6 ≤ op t 3
  --> g : psd 28 fun i k => ↑(if i = k then 1 else 0) - (oQ t i k + oG t i k)
  --> ⊢ 0 ≤ h1 x y c✝ f f + ∑ a ∈ range (nw t), wo t a * (S (ob a) f * S (ob a) f)
  have n : ns t = 28 := if_neg (by omega)
  have s : so t = 0 := if_neg (by omega)
  have pos (f) (hf : D f) : 0 ≤ Q1 t f f := by
    have p := atom (t := 0) (by decide) hf; have q := atom (t := 1) (by decide) hf
    --> p : 0 ≤ Q1 0 f f + (r1 0 f + ∑ i ∈ range 14, S (sv (so 0 + i)) f ^ 2)
    --> q : 0 ≤ Q1 1 f f + (r1 1 f + ∑ i ∈ range 14, S (sv (so 1 + i)) f ^ 2)
    have w : 0 ≤ ∑ a ∈ range (nw t), wo t a*(S (ob a) f*S (ob a) f) := sum_nonneg fun a h => mul_nonneg ((H.1.2.1 t ht).2.2.2 a (mem_range.1 h)) (mul_self_nonneg _)
    simp [Q1, nw, ns, so, r1, sq] at p q
    --> p : 0 ≤ op 0 0 * T1 f f - op 0 1 * V (iv RN) f f - op 0 2 * V (iv RL) f f + op 0 3 * S f f + (op 0 6 * S f f + op 0 4 * V (iv RN) f f + op 0 5 * V (iv RL) f f + ∑ x ∈ range 14, S (sv x) f * S (sv x) f)
    --> q : 0 ≤ op 1 0 * T1 f f - op 1 1 * V (iv RN) f f - op 1 2 * V (iv RL) f f + op 1 3 * S f f + (op 1 6 * S f f + op 1 4 * V (iv RN) f f + op 1 5 * V (iv RL) f f + ∑ x ∈ range 14, S (sv (14 + x)) f * S (sv (14 + x)) f)
    rw [Q1, n, a, show 28 = 14+14 from rfl, sum_range_add]
    --> ⊢ 0 ≤ 1 * T1 f f - op t 1 * V (iv RN) f f - op t 2 * V (iv RL) f f + op t 3 * S f f + ∑ a ∈ range (nw t), wo t a * (S (ob a) f * S (ob a) f) + (∑ x ∈ range 14, S (sv x) f * S (sv x) f + ∑ x ∈ range 14, S (sv (14 + x)) f * S (sv (14 + x)) f)
    linarith [mul_le_mul_of_nonneg_right b (T_nn f), mul_le_mul_of_nonneg_right c (iv_nn RN f), mul_le_mul_of_nonneg_right d (iv_nn RL f), mul_le_mul_of_nonneg_right e (S_nn f)]
  have p := (fQ1 t).projection pos (n := 28) (fun i _ => dvf t 0 i) hf fun i => S (sv i) f
  --> p : (2 * ∑ i ∈ range 28, S (sv i) f * Q1 t (vf t 0 i) f - quad 28 (fun i j => Q1 t (vf t 0 i) (vf t 0 j)) fun i => S (sv i) f) ≤ Q1 t f f
  have q := res1 ht 28 (fun i => -S (sv i) f) hf
  --> q : (2 * (∑ i ∈ range 28, -S (sv i) f * Q1 t (vf t 0 i) f - ∑ i ∈ range 28, -S (sv i) f * S (sv (so t + i)) f) - quad 28 (oG t) fun i => -S (sv i) f) ≤ r1 t f
  have r := quad_le g fun i => S (sv i) f
  --> r : (quad 28 (fun i j => oQ t i j + oG t i j) fun i => S (sv i) f) ≤ quad 28 (fun i j => ↑(if i = j then 1 else 0)) fun i => S (sv i) f
  push_cast at r
  --> r : … ≤ quad 28 (fun i j => if i = j then 1 else 0) fun i => S (sv i) f
  rw [quad_dg, quad_add] at r
  --> r : ((quad 28 (oQ t) fun i => S (sv i) f) + quad 28 (oG t) fun i => S (sv i) f) ≤ 1 * ∑ i ∈ range 28, S (sv i) f ^ 2
  rw [Q1.eq_1 t f f, n, a] at p
  --> p : … ≤ 1 * T1 f f - op t 1 * V (iv RN) f f - op t 2 * V (iv RL) f f + op t 3 * S f f + ∑ a ∈ range (nw t), wo t a * (S (ob a) f * S (ob a) f) + ∑ l ∈ range 28, S (sv l) f * S (sv l) f
  simp only [quad, oQ_eq, neg_mul, mul_neg, neg_neg, sum_neg_distrib, s, zero_add, r1, sq, h1] at p q r ⊢
  --> p : … - ∑ x ∈ range 28, ∑ x_1 ∈ range 28, S (sv x) f * Q1 t (vf t 0 x) (vf t 0 x_1) * S (sv x_1) f ≤ …
  --> q : 2 * (-∑ x ∈ range 28, S (sv x) f * Q1 t (vf t 0 x) f - -∑ x ∈ range 28, S (sv x) f * S (sv x) f) - ∑ x ∈ range 28, ∑ x_1 ∈ range 28, S (sv x) f * oG t x x_1 * S (sv x_1) f ≤ op t 6 * S f f + op t 4 * V (iv RN) f f + op t 5 * V (iv RL) f f
  --> r : ∑ x ∈ range 28, ∑ x_1 ∈ range 28, S (sv x) f * Q1 t (vf t 0 x) (vf t 0 x_1) * S (sv x_1) f + ∑ x ∈ range 28, ∑ x_1 ∈ range 28, S (sv x) f * oG t x x_1 * S (sv x_1) f ≤ 1 * ∑ x ∈ range 28, S (sv x) f * S (sv x) f
  --> ⊢ 0 ≤ T1 f f - x * V (iv RN) f f - y * V (iv RL) f f + c✝ * S f f + …
  linarith [mul_le_mul_of_nonneg_right hx.1 (iv_nn RN f), mul_le_mul_of_nonneg_right hx.2.1 (iv_nn RL f), mul_le_mul_of_nonneg_right hx.2.2 (S_nn f)]
end LN
end
end

-- Module Den
section
noncomputable section
namespace LN
open Finset QM Filter Topology Metric
local notation "X" => Config 4
def ES : Submodule ℝ (X → ℝ) := .span ℝ {f | ∃ L : X →L[ℝ] ℝ, f = fun x => Real.exp (L x)}
def PS : Submodule ℝ (X → ℝ) := .span ℝ {f | ∃ u : Fin 4 → F1, (∀ i, D (u i)) ∧ f = fun x => ∏ i, u i (x i)}
lemma ES_sm {f} (h : f ∈ ES) : ContDiff ℝ (⊤ : ℕ∞) f := by
  induction h using Submodule.span_induction with
  --> h : f ∈ {f | ∃ L, f = fun x => Real.exp (L x)}
  | mem f h => obtain ⟨L, rfl⟩ := h; /-> L : X →L[ℝ] ℝ  ⊢ ContDiff ℝ ↑⊤ fun x => Real.exp (L x) -/ fun_prop
  --> ⊢ ContDiff ℝ (↑⊤) 0
  | zero => exact contDiff_const
  --> hx✝ : x✝ ∈ Submodule.span ℝ {f | ∃ L, f = fun x => Real.exp (L x)}
  --> hy✝ : y✝ ∈ Submodule.span ℝ {f | ∃ L, f = fun x => Real.exp (L x)};  a : ContDiff ℝ (↑⊤) x✝
  --> b : ContDiff ℝ (↑⊤) y✝  ⊢ ContDiff ℝ (↑⊤) (x✝ + y✝)
  | add _ _ _ _ a b => exact a.add b
  --> c : ℝ;  hx✝ : x✝ ∈ Submodule.span ℝ {f | ∃ L, f = fun x => Real.exp (L x)};  a : ContDiff ℝ (↑⊤) x✝
  --> ⊢ ContDiff ℝ (↑⊤) (c • x✝)
  | smul c _ _ a => exact a.const_smul c
lemma ES_dense {f : X → ℝ} (h : Continuous f) (R : ℝ) {ε : ℝ} (e : 0 < ε) : ∃ g ∈ ES, ∀ x, ‖x‖ ≤ R → |g x-f x| ≤ ε := by
  let A := Algebra.adjoin ℝ (Set.range fun L : X →L[ℝ] ℝ => (⟨fun x => Real.exp (L x), by fun_prop⟩ : C(X, ℝ)))
  obtain ⟨g, hg, a⟩ := ContinuousMap.exists_mem_subalgebra_near_continuous_of_isCompact_of_separatesPoints (A := A) (fun x y n => by
    --> x y : X;  n : x ≠ y  ⊢ ∃ f ∈ (fun f => ⇑f) '' ↑A, f x ≠ f y
    obtain ⟨L, l⟩ := SeparatingDual.exists_separating_of_ne (R := ℝ) n
    --> L : StrongDual ℝ X;  l : L x ≠ L y
    exact ⟨_, ⟨_, Algebra.subset_adjoin ⟨L, rfl⟩, rfl⟩, by simpa using l⟩) ⟨f, h⟩ (isCompact_closedBall 0 R) e
  --> g : C(X, ℝ);  hg : g ∈ A
  --> a : ∀ x ∈ closedBall 0 R, ‖g x - { toFun := f, continuous_toFun := h } x‖ < ε
  refine ⟨g, ?_, fun x hx => (a x (by simpa using hx)).le⟩
  --> ⊢ ⇑g ∈ ES
  clear a
  induction hg using Algebra.adjoin_induction with
  --> h✝ : Continuous f✝;  f : C(X, ℝ)
  --> h : f ∈ Set.range fun L => { toFun := fun x => Real.exp (L x), continuous_toFun := ⋯ }  ⊢ ⇑f ∈ ES
  | mem f h => obtain ⟨L, rfl⟩ := h; /-> f : X → ℝ;  h : Continuous f;  L : X →L[ℝ] ℝ  ⊢ ⇑((fun L => { toFun := fun x => Real.exp (L x), continuous_toFun := ⋯ }) L) ∈ ES -/ exact Submodule.subset_span ⟨L, rfl⟩
  --> r : ℝ  ⊢ ⇑((algebraMap ℝ C(X, ℝ)) r) ∈ ES
  | algebraMap r => convert ES.smul_mem r (Submodule.subset_span ⟨0, rfl⟩); ext; /-> x✝ : X  ⊢ ((algebraMap ℝ C(X, ℝ)) r) x✝ = (r • fun x => Real.exp (0 x)) x✝ -/ simp
  --> hx✝ : x✝ ∈ Algebra.adjoin ℝ (Set.range fun L => { toFun := fun x => Real.exp (L x), continuous_toFun := ⋯ })
  --> hy✝ : y✝ ∈ Algebra.adjoin ℝ (Set.range fun L => { toFun := fun x => Real.exp (L x), continuous_toFun := ⋯ })
  --> a : ⇑x✝ ∈ ES;  b : ⇑y✝ ∈ ES  ⊢ ⇑(x✝ + y✝) ∈ ES
  | add _ _ _ _ a b => exact ES.add_mem a b
  | mul _ _ _ _ a b =>
    --> hx✝ : x✝ ∈ Algebra.adjoin ℝ (Set.range fun L => { toFun := fun x => Real.exp (L x), continuous_toFun := ⋯ })
    --> hy✝ : y✝ ∈ Algebra.adjoin ℝ (Set.range fun L => { toFun := fun x => Real.exp (L x), continuous_toFun := ⋯ })
    --> a : ⇑x✝ ∈ ES;  b : ⇑y✝ ∈ ES  ⊢ ⇑(x✝ * y✝) ∈ ES
    have := Submodule.mul_mem_mul a b
    --> this : ⇑x✝ * ⇑y✝ ∈ ES * ES
    rw [ES, Submodule.span_mul_span] at this
    --> this : ⇑x✝ * ⇑y✝ ∈ Submodule.span ℝ ({f | ∃ L, f = fun x => Real.exp (L x)} * {f | ∃ L, f = fun x => Real.exp (L x)})
    refine Submodule.span_mono ?_ this
    --> ⊢ {f | ∃ L, f = fun x => Real.exp (L x)} * {f | ∃ L, f = fun x => Real.exp (L x)} ⊆ {f | ∃ L, f = fun x => Real.exp (L x)}
    rintro _ ⟨_, ⟨L, rfl⟩, _, ⟨M, rfl⟩, rfl⟩; /-> L M : X →L[ℝ] ℝ  ⊢ ((fun x1 x2 => x1 * x2) (fun x => Real.exp (L x)) fun x => Real.exp (M x)) ∈ … -/ exact ⟨L+M, by ext; /-> hx✝ : x✝¹ ∈ Algebra.adjoin ℝ (Set.range fun L => { toFun := fun x => Real.exp (L x), continuous_toFun := ⋯ });  a : ⇑x✝¹ ∈ ES;  this : ⇑x✝¹ * ⇑y✝ ∈ …;  x✝ : X  ⊢ (fun x1 x2 => x1 * x2) (fun x => Real.exp (L x)) (fun x => Real.exp (M x)) x✝ = Real.exp ((L + M) x✝) -/ simp [Real.exp_add]⟩
instance : (volume : Measure X).IsNegInvariant := Measure.pi.isNegInvariant _
def cv (ρ g : X → ℝ) (x : X) := ∫ y, ρ (x-y)*g y
lemma cv_eq (ρ g) : cv ρ g = convolution ρ g (.lsmul ℝ ℝ) volume := by ext x; rw [convolution_lsmul_swap]; /-> x : X  ⊢ cv ρ g x = ∫ (t : X), ρ (x - t) • g t -/ rfl
lemma cv_int {ρ g : X → ℝ} (h : Continuous ρ) (t : Test g) (x) : Integrable fun y => ρ (x-y)*g y := t.integrable_mul (by fun_prop)
lemma cv_ES {ρ g} (h : ρ ∈ ES) (t : Test g) : cv ρ g ∈ ES := by
  induction h using Submodule.span_induction with
  | mem f h =>
    --> f : X → ℝ;  h : f ∈ {f | ∃ L, f = fun x => Real.exp (L x)}  ⊢ cv f g ∈ ES
    obtain ⟨L, rfl⟩ := h
    --> L : X →L[ℝ] ℝ  ⊢ cv (fun x => Real.exp (L x)) g ∈ ES
    convert ES.smul_mem (∫ y, Real.exp (-L y)*g y) (Submodule.subset_span ⟨L, rfl⟩)
    --> ⊢ cv (fun x => Real.exp (L x)) g = (∫ (y : X), Real.exp (-L y) * g y) • fun x => Real.exp (L x)
    ext x; simp [cv, sub_eq_add_neg, Real.exp_add, mul_assoc, integral_const_mul]; /-> x : X  ⊢ Real.exp (L x) * ∫ (a : X), Real.exp (-L a) * g a = (∫ (y : X), Real.exp (-L y) * g y) * Real.exp (L x) -/ ring
  --> ⊢ cv 0 g ∈ ES
  | zero => convert ES.zero_mem; ext; /-> x✝ : X  ⊢ cv 0 g x✝ = 0 x✝ -/ simp [cv]
  --> p : x✝ ∈ Submodule.span ℝ {f | ∃ L, f = fun x => Real.exp (L x)}
  --> q : y✝ ∈ Submodule.span ℝ {f | ∃ L, f = fun x => Real.exp (L x)};  a : cv x✝ g ∈ ES;  b : cv y✝ g ∈ ES
  --> ⊢ cv (x✝ + y✝) g ∈ ES
  | add _ _ p q a b => convert ES.add_mem a b; ext x; /-> x : X  ⊢ cv (x✝ + y✝) g x = (cv x✝ g + cv y✝ g) x -/ simp [cv, add_mul, integral_add (cv_int (ES_sm p).continuous t x) (cv_int (ES_sm q).continuous t x)]
  --> c : ℝ;  hx✝ : x✝ ∈ Submodule.span ℝ {f | ∃ L, f = fun x => Real.exp (L x)};  a : cv x✝ g ∈ ES
  --> ⊢ cv (c • x✝) g ∈ ES
  | smul c _ _ a => convert ES.smul_mem c a; ext; /-> hx✝ : x✝¹ ∈ Submodule.span ℝ {f | ∃ L, f = fun x => Real.exp (L x)};  a : cv x✝¹ g ∈ ES;  x✝ : X  ⊢ cv (c • x✝¹) g x✝ = (c • cv x✝¹ g) x✝ -/ simp [cv, mul_assoc, integral_const_mul]
lemma cv_pd {ρ g} (h : Continuous ρ) (t : Test g) (v x) : pd v (cv ρ g) x = cv ρ (pd v g) x := by
  have c : ContDiff ℝ 1 g := t.smooth.of_le (by simp)
  rw [cv_eq, cv_eq, pd, (t.compact.hasFDerivAt_convolution_right _ h.locallyIntegrable c x).fderiv,
    convolution_precompR_apply _ h.locallyIntegrable (t.compact.fderiv ℝ) (c.continuous_fderiv (by simp))]; /-> ⊢ MeasureTheory.convolution ρ (fun a => (fderiv ℝ g a) v) (ContinuousLinearMap.lsmul ℝ ℝ) volume x = MeasureTheory.convolution ρ (pd v g) (ContinuousLinearMap.lsmul ℝ ℝ) volume x -/ rfl
lemma ES_PS {f} (h : f ∈ ES) {b : F1} (t : Test b) : (fun x => (∏ i, b (x i))*f x) ∈ PS := by
  induction h using Submodule.span_induction with
  | mem f h =>
    --> h : f ∈ {f | ∃ L, f = fun x => Real.exp (L x)}
    obtain ⟨L, rfl⟩ := h
    --> L : X →L[ℝ] ℝ  ⊢ (fun x => (∏ i, b (x i)) * (fun x => Real.exp (L x)) x) ∈ PS
    refine Submodule.subset_span ⟨fun i y => b y*Real.exp (L (Pi.single i y)), fun i => ?_, ?_⟩
    --> i : Fin 4  ⊢ D ((fun i y => b y * Real.exp (L (Pi.single i y))) i)
    · have := t.mul_smooth (L.comp (.single ℝ (fun _ : Fin 4 => Space) i)).contDiff.exp
      --> this : Test fun x => b x * Real.exp ((L ∘SL ContinuousLinearMap.single ℝ (fun x => Space) i) x)
      exact ⟨this.trial, this.differentiable⟩
    --> ⊢ … = fun x => ∏ i, (fun i y => b y * Real.exp (L (Pi.single i y))) i (x i)
    · ext x; /-> x : X  ⊢ (∏ i, b (x i)) * (fun x => Real.exp (L x)) x = ∏ i, (fun i y => b y * Real.exp (L (Pi.single i y))) i (x i) -/ simp only [prod_mul_distrib, ← Real.exp_sum, ← map_sum, univ_sum_single]
  --> ⊢ (fun x => (∏ i, b (x i)) * 0 x) ∈ PS
  | zero => convert PS.zero_mem; /-> x✝ : X  ⊢ (∏ i, b (x✝ i)) * 0 x✝ = 0 x✝ -/ simp
  --> t : Test b✝;  hx✝ : x✝ ∈ Submodule.span ℝ {f | ∃ L, f = fun x => Real.exp (L x)}
  --> hy✝ : y✝ ∈ Submodule.span ℝ {f | ∃ L, f = fun x => Real.exp (L x)}
  --> a : (fun x => (∏ i, b✝ (x i)) * x✝ x) ∈ PS;  b : (fun x => (∏ i, b✝ (x i)) * y✝ x) ∈ PS
  --> ⊢ (fun x => (∏ i, b✝ (x i)) * (x✝ + y✝) x) ∈ PS
  | add _ _ _ _ a b => convert PS.add_mem a b; /-> hx✝ : x✝¹ ∈ Submodule.span ℝ {f | ∃ L, f = fun x => Real.exp (L x)};  a : (fun x => (∏ i, b✝ (x i)) * x✝¹ x) ∈ PS;  x✝ : X  ⊢ (∏ i, b✝ (x✝ i)) * (x✝¹ + y✝) x✝ = ((fun x => (∏ i, b✝ (x i)) * x✝¹ x) + fun x => (∏ i, b✝ (x i)) * y✝ x) x✝ -/ simp [mul_add]
  --> c : ℝ;  hx✝ : x✝ ∈ Submodule.span ℝ {f | ∃ L, f = fun x => Real.exp (L x)}
  --> a : (fun x => (∏ i, b (x i)) * x✝ x) ∈ PS  ⊢ (fun x => (∏ i, b (x i)) * (c • x✝) x) ∈ PS
  | smul c _ _ a => convert PS.smul_mem c a; simp; /-> hx✝ : x✝¹ ∈ Submodule.span ℝ {f | ∃ L, f = fun x => Real.exp (L x)};  a : (fun x => (∏ i, b (x i)) * x✝¹ x) ∈ PS;  x✝ : X  ⊢ (∏ i, b (x✝ i)) * (c * x✝¹ x✝) = c * ((∏ i, b (x✝ i)) * x✝¹ x✝) -/ ring
lemma kernels (R : ℝ) : ∃ ρ : ℕ → X → ℝ, (∀ n, ρ n ∈ ES) ∧ ∀ k g, Test k → Test g → (∀ x, R < ‖x‖ → k x = 0) → (∀ x, R < ‖x‖ → g x = 0) →
    Converges (fun n x => k x*cv (ρ n) g x) fun x => k x*g x := by
  let η (n : ℕ) : ContDiffBump (0 : X) := ⟨1/(n+1)/2, 1/(n+1), by positivity, half_lt_self (by positivity)⟩
  choose ρ m hρ using fun n : ℕ => ES_dense ((η n).continuous_normed (μ := volume)) (2*R) (ε := 1/(n+1)) (by positivity)
  --> ρ : ℕ → X → ℝ;  m : ∀ (n : ℕ), ρ n ∈ ES
  --> hρ : ∀ (n : ℕ) (x : X), ‖x‖ ≤ 2 * R → |ρ n x - (η n).normed volume x| ≤ 1 / (↑n + 1)
  refine ⟨ρ, m, fun k g tk tg sk sg => ?_⟩
  --> k g : X → ℝ;  tk : Test k;  tg : Test g;  sk : ∀ (x : X), R < ‖x‖ → k x = 0
  --> sg : ∀ (x : X), R < ‖x‖ → g x = 0
  have a (n : ℕ) (x) (hx : ‖x‖ ≤ R) : ‖cv (ρ n) g x-cv ((η n).normed volume) g x‖ ≤ 1/(n+1)*∫ y, ‖g y‖ := by
    rw [cv, cv, ← integral_sub (cv_int (ES_sm (m n)).continuous tg x) (cv_int (η n).continuous_normed tg x), ← integral_const_mul]
    --> ⊢ ‖∫ (a : X), ρ n (x - a) * g a - (η n).normed volume (x - a) * g a‖ ≤ ∫ (a : X), 1 / (↑n + 1) * ‖g a‖
    refine norm_integral_le_of_norm_le (tg.integrable.norm.const_mul _) (.of_forall fun y => ?_)
    --> y : X  ⊢ ‖ρ n (x - y) * g y - (η n).normed volume (x - y) * g y‖ ≤ 1 / (↑n + 1) * ‖g y‖
    rcases lt_or_ge R ‖y‖ with h | h; /-> h : R < ‖y‖ -/ simp [sg y h]
    --> h : ‖y‖ ≤ R
    rw [← sub_mul, norm_mul]; gcongr; /-> ⊢ ‖ρ n (x - y) - (η n).normed volume (x - y)‖ ≤ 1 / (↑n + 1) -/ exact hρ n _ (by linarith [norm_sub_le x y])
  obtain ⟨B, hB⟩ := tg.compact.exists_bound_of_continuous tg.continuous
  --> B : ℝ;  hB : ∀ (x : X), ‖g x‖ ≤ B
  have B0 := (norm_nonneg _).trans (hB 0)
  --> B0 : 0 ≤ B
  have b (n x) : ‖cv ((η n).normed volume) g x - g x‖ ≤ B+B := by
    rw [cv_eq, ← dist_eq_norm]
    --> ⊢ dist (MeasureTheory.convolution ((η n).normed volume) g (ContinuousLinearMap.lsmul ℝ ℝ) volume x) (g x) ≤ B + B
    exact (η n).dist_normed_convolution_le tg.continuous.aestronglyMeasurable fun y _ => (dist_le_norm_add_norm _ _).trans (add_le_add (hB _) (hB _))
  refine ⟨fun n => tk.measurable.mul (ES_sm (cv_ES (m n) tg)).continuous.measurable, fun j => ?_, .of_forall fun x => ?_⟩
  --> j : ℕ  ⊢ ∃ C, ∀ (n : ℕ) (x : X), (1 + ‖x‖) ^ j * |k x * cv (ρ n) g x| ≤ C
  · obtain ⟨C, hC⟩ := tk.rapid.decay j
    --> C : ℝ;  hC : ∀ (x : X), (1 + ‖x‖) ^ j * |k x| ≤ C
    have C0 : 0 ≤ C := le_trans (by positivity) (hC 0)
    refine ⟨C*((∫ y, ‖g y‖)+3*B), fun n x => ?_⟩
    --> n : ℕ;  x : X  ⊢ (1 + ‖x‖) ^ j * |k x * cv (ρ n) g x| ≤ C * ((∫ (y : X), ‖g y‖) + 3 * B)
    rcases lt_or_ge R ‖x‖ with h | h
    --> h : R < ‖x‖
    · simp only [sk x h, zero_mul, abs_zero, mul_zero]; /-> ⊢ 0 ≤ C * ((∫ (y : X), ‖g y‖) + 3 * B) -/ positivity
    --> h : ‖x‖ ≤ R
    rw [abs_mul, ← mul_assoc]; refine mul_le_mul (hC x) ?_ (abs_nonneg _) C0
    --> ⊢ |cv (ρ n) g x| ≤ (∫ (y : X), ‖g y‖) + 3 * B
    have p := abs_le.1 ((a n x h).trans (mul_le_of_le_one_left (by positivity) (div_le_one_of_le₀ (by simp) (by positivity))))
    --> p : -∫ (y : X), ‖g y‖ ≤ cv (ρ n) g x - cv ((η n).normed volume) g x ∧ cv (ρ n) g x - cv ((η n).normed volume) g x ≤ ∫ (y : X), ‖g y‖
    have q := abs_le.1 (b n x); have r := abs_le.1 (hB x)
    --> q : -(B + B) ≤ cv ((η n).normed volume) g x - g x ∧ cv ((η n).normed volume) g x - g x ≤ B + B
    --> r : -B ≤ g x ∧ g x ≤ B
    rw [abs_le]; /-> ⊢ -((∫ (y : X), ‖g y‖) + 3 * B) ≤ cv (ρ n) g x ∧ cv (ρ n) g x ≤ (∫ (y : X), ‖g y‖) + 3 * B -/ constructor <;> linarith [p.1, p.2, q.1, q.2, r.1, r.2]
  --> x : X  ⊢ Tendsto (fun x_1 => k x * cv (ρ x_1) g x) atTop (𝓝 (k x * g x))
  · rcases lt_or_ge R ‖x‖ with h | h; /-> h : R < ‖x‖ -/ simp [sk x h]
    --> h : ‖x‖ ≤ R
    have z := tendsto_one_div_add_atTop_nhds_zero_nat (𝕜 := ℝ)
    --> z : Tendsto (fun n => 1 / (↑n + 1)) atTop (𝓝 0)
    have p := squeeze_zero_norm (fun n => a n x h) (by simpa only [zero_mul] using z.mul_const (∫ y, ‖g y‖))
    --> p : Tendsto (fun n => cv (ρ n) g x - cv ((η n).normed volume) g x) atTop (𝓝 0)
    have q := ContDiffBump.convolution_tendsto_right_of_continuous (μ := volume) (φ := η) z tg.continuous x
    --> q : Tendsto (fun i => MeasureTheory.convolution ((η i).normed volume) g (ContinuousLinearMap.lsmul ℝ ℝ) volume x) atTop (𝓝 (g x))
    simp only [← cv_eq] at q
    --> q : Tendsto (fun i => cv ((η i).normed volume) g x) atTop (𝓝 (g x))
    simpa using (p.add q).const_mul (k x)
lemma dense {ψ : X → ℝ} (t : Test ψ) : ∃ F, Approximates F ψ ∧ ∀ n, F n ∈ PS := by
  obtain ⟨R, R0, hR⟩ := t.compact.exists_pos_le_norm
  --> R : ℝ;  R0 : 0 < R;  hR : ∀ (x : X), R ≤ ‖x‖ → ψ x = 0
  let b : ContDiffBump (0 : Space) := ⟨R, 2*R, R0, by linarith⟩
  let k := fun x : X => ∏ i, b (x i)
  have sk (x : X) (h : 2*R < ‖x‖) : k x = 0 := by
    rw [← not_le, pi_norm_le_iff_of_nonneg (by positivity), not_forall] at h
    --> h : ∃ x_1, ¬‖x x_1‖ ≤ 2 * R
    obtain ⟨i, h⟩ := h
    --> i : Fin 4;  h : ¬‖x i‖ ≤ 2 * R
    exact prod_eq_zero (mem_univ i) (b.zero_of_le_dist (by simpa using (not_le.1 h).le))
  have tk : Test k := ⟨contDiff_prod fun i _ => b.contDiff.comp (contDiff_apply ℝ Space i), .intro (isCompact_closedBall 0 (2*R)) fun x h => sk x (by simpa using h)⟩
  have sp (x : X) (h : 2*R < ‖x‖) := hR x (by linarith)
  --> sp : ∀ (x : X), 2 * R < ‖x‖ → ψ x = 0
  have e : (fun x => k x*ψ x) = ψ := by
    ext x; rcases le_total R ‖x‖ with h | h; /-> x : X;  h : R ≤ ‖x‖  ⊢ k x * ψ x = ψ x -/ simp [hR x h]
    --> x : X;  h : ‖x‖ ≤ R  ⊢ k x * ψ x = ψ x
    rw [show k x = 1 from prod_eq_one fun i _ => b.one_of_mem_closedBall (by simpa using (norm_le_pi_norm x i).trans h), one_mul]
  have sd (g : X → ℝ) (s : ∀ x, 2*R < ‖x‖ → g x = 0) (v x) (h : 2*R < ‖x‖) : pd v g x = 0 := by
    have : g =ᶠ[𝓝 x] fun _ => 0 := (continuous_norm.continuousAt.eventually (lt_mem_nhds h)).mono s
    --> this : g =ᶠ[𝓝 x] fun x => 0
    simp [pd, this.fderiv_eq]
  obtain ⟨ρ, m, h⟩ := kernels (2*R)
  --> ρ : ℕ → X → ℝ;  m : ∀ (n : ℕ), ρ n ∈ ES
  --> h : ∀ (k g : X → ℝ), Test k → Test g → (∀ (x : X), 2 * R < ‖x‖ → k x = 0) → (∀ (x : X), 2 * R < ‖x‖ → g x = 0) → Converges (fun n x => k x * cv (ρ n) g x) fun x => k x * g x
  have s n := ES_sm (cv_ES (m n) t)
  --> s : ∀ (n : ℕ), ContDiff ℝ (↑⊤) (cv (ρ n) ψ)
  refine ⟨fun n x => k x*cv (ρ n) ψ x, ⟨fun n => tk.mul_smooth (s n), t.trial, by simpa only [e] using h k ψ tk t sk sp, fun v => ?_⟩,
    fun n => ES_PS (cv_ES (m n) t) ⟨b.contDiff, b.hasCompactSupport⟩⟩
  --> v : X  ⊢ Converges (fun n => pd v fun x => k x * cv (ρ n) ψ x) (pd v ψ)
  refine ((h _ _ (tk.pd v) t (sd k sk v) sp).add (h _ _ tk (t.pd v) sk (sd ψ sp v))).congr (fun n x => ?_) (.of_forall fun x => ?_)
  --> n : ℕ;  x : X
  --> ⊢ pd v (fun x => k x * cv (ρ n) ψ x) x = pd v k x * cv (ρ n) ψ x + k x * cv (ρ n) (pd v ψ) x
  · rw [pd_mul tk.differentiableAt ((s n).differentiable (by simp) x), cv_pd (ES_sm (m n)).continuous t]
  --> x : X  ⊢ pd v ψ x = pd v k x * ψ x + k x * pd v ψ x
  · rw [← pd_mul tk.differentiableAt t.differentiableAt, e]
lemma conv_perm {F : ℕ → X → ℝ} {f} (h : Converges F f) (σ : Equiv.Perm (Fin 4)) : Converges (fun n x => F n (x ∘ σ)) fun x : X => f (x ∘ σ) :=
  ⟨fun n => (h.1 n).comp (mp_perm σ).measurable, fun k => (h.2 k).imp fun C c n x => le_trans (by
    --> ⊢ (1 + ‖x‖) ^ k * |F n (x ∘ ⇑σ)| ≤ (1 + ‖x ∘ ⇑σ‖) ^ k * |F n (x ∘ ⇑σ)|
    gcongr; exact (pi_norm_le_iff_of_nonneg (norm_nonneg _)).2 fun i => by simpa using norm_le_pi_norm (x ∘ σ) (σ.symm i)) (c n (x ∘ σ)),
    (mp_perm σ).quasiMeasurePreserving.ae h.3⟩
def AS (σ : Equiv.Perm (Fin 4)) (f : X → ℝ) (x : X) := 1/2*f x + -(1/2)*f (x ∘ σ)
lemma app_AS {F : ℕ → X → ℝ} {f} (h : Approximates F f) (σ : Equiv.Perm (Fin 4)) (a : ∀ x, f (x ∘ σ) = -f x) : Approximates (fun n => AS σ (F n)) f := by
  have : Approximates (fun n x => F n (x ∘ σ)) fun x : X => f (x ∘ σ) :=
    ⟨fun n => (h.1 n).comp (Proper.perm σ) (contDiff_pi.2 fun _ => contDiff_apply ℝ Space _), h.2.comp (Proper.perm σ), conv_perm h.3 σ,
      fun v => (conv_perm (h.4 (v ∘ σ)) σ).congr (fun _ _ => pd_perm ..) (.of_forall fun _ => pd_perm ..)⟩
  have e : f = AS σ f := by ext x; rw [AS, a]; /-> x : X  ⊢ f x = 1 / 2 * f x + -(1 / 2) * -f x -/ ring
  rw [e]; /-> ⊢ Approximates (fun n => AS σ (F n)) (AS σ f) -/ exact (h.const_mul _).add (this.const_mul _)
structure ON {κ : Type} [DecidableEq κ] (e : κ → F1) : Prop where
  d : ∀ i, D (e i)
  s : ∀ i j, S (e i) (e j) = if i = j then 1 else 0
lemma gs {p : F1} (hp : D p) (h1 : S p p = 1) (s : Finset F1) : ∃ (n : ℕ) (e : Fin n → F1), ON e ∧ (∃ o, e o = p) ∧
    ∀ u ∈ s, D u → u ∈ Submodule.span ℝ (Set.range e) := by
  classical
  induction s using Finset.induction with
  --> ⊢ ∃ n e, ON e ∧ (∃ o, e o = p) ∧ ∀ u ∈ ∅, D u → u ∈ Submodule.span ℝ (Set.range e)
  | empty => exact ⟨1, fun _ => p, ⟨fun _ => hp, fun i j => by simp [h1, Subsingleton.elim i j]⟩, ⟨0, rfl⟩, by simp⟩
  | insert u s _ ih =>
    --> u : Space → ℝ;  a✝ : u ∉ s
    --> ih : ∃ n e, ON e ∧ (∃ o, e o = p) ∧ ∀ u ∈ s, D u → u ∈ Submodule.span ℝ (Set.range e)
    --> ⊢ ∃ n e, ON e ∧ (∃ o, e o = p) ∧ ∀ u_1 ∈ insert u s, D u_1 → u_1 ∈ Submodule.span ℝ (Set.range e)
    obtain ⟨n, e, H, ⟨o, ho⟩, h⟩ := ih
    --> n : ℕ;  e : Fin n → Space → ℝ;  H : ON e;  h : ∀ u ∈ s, D u → u ∈ Submodule.span ℝ (Set.range e)
    --> o : Fin n;  ho : e o = p
    by_cases c : D u → u ∈ Submodule.span ℝ (Set.range e)
    --> c : D u → u ∈ Submodule.span ℝ (Set.range e)
    · exact ⟨n, e, H, ⟨o, ho⟩, (forall_mem_insert _ _ _).2 ⟨c, h⟩⟩
    --> c : ¬(D u → u ∈ Submodule.span ℝ (Set.range e))
    obtain ⟨du, c⟩ := Classical.not_imp.1 c
    --> du : D u;  c : u ∉ Submodule.span ℝ (Set.range e)
    obtain ⟨v, dv, m, z⟩ : ∃ v, D v ∧ v ∈ Submodule.span ℝ (Set.range e) ∧ ∀ i, S (e i) v = S (e i) u :=
      ⟨∑ i, S (e i) u • e i, subD.sum (fun i _ => H.d i) _, (Submodule.mem_span_range_iff_exists_fun ℝ).2 ⟨_, rfl⟩, fun i => by
        --> i : Fin n  ⊢ S (e i) (∑ i, S (e i) u • e i) = S (e i) u
        rw [fS.d.lr _ _ (H.d i) H.d]; /-> ⊢ ∑ i_1, S (e i_1) u * S (e i) (e i_1) = S (e i) u -/ simp [H.s]⟩
    have dw := subD.su du dv
    --> dw : D (u - v)
    have po : 0 < S (u-v) (u-v) := by
      obtain ⟨x, hx⟩ := Function.ne_iff.1 (show u ≠ v from fun q => c (q ▸ m))
      --> x : Space;  hx : u x ≠ v x
      exact integral_pos_of_integrable_nonneg_nonzero (x := x) (dw.2.continuous.mul dw.2.continuous) (dw.r.mul_slow dw.r.slow).integrable
        (fun _ => mul_self_nonneg _) (by simpa [sub_eq_zero] using hx)
    have r0 := Real.sqrt_pos.2 po
    --> r0 : 0 < √(S (u - v) (u - v))
    have r2 := Real.mul_self_sqrt po.le
    --> r2 : √(S (u - v) (u - v)) * √(S (u - v) (u - v)) = S (u - v) (u - v)
    generalize √(S (u-v) (u-v)) = r at r0 r2
    --> r : ℝ;  r0 : 0 < r;  r2 : r * r = S (u - v) (u - v)
    have dz := subD.sm r⁻¹ dw
    --> dz : D (r⁻¹ • (u - v))
    have o1 i : S (e i) (r⁻¹ • (u-v)) = 0 := by rw [fS.d.mr _ (H.d i) dw, fS.d.sr (H.d i) du dv, z]; /-> ⊢ r⁻¹ * (S (e i) u - S (e i) u) = 0 -/ simp
    have o2 : S (r⁻¹ • (u-v)) (r⁻¹ • (u-v)) = 1 := by rw [fS.d.mr _ dz dw, fS.d.ml _ dw dw, ← r2]; /-> ⊢ r⁻¹ * (r⁻¹ * (r * r)) = 1 -/ field_simp
    refine ⟨n+1, Fin.cons (r⁻¹ • (u-v)) e, ⟨Fin.cases dz H.d, fun i j => ?_⟩, ⟨o.succ, by simpa⟩, ?_⟩
    --> i j : Fin (n + 1)
    --> ⊢ S (Fin.cons (r⁻¹ • (u - v)) e i) (Fin.cons (r⁻¹ • (u - v)) e j) = if i = j then 1 else 0
    · cases i using Fin.cases <;> cases j using Fin.cases <;> simp [o1, o2, H.s, S_comm (r⁻¹ • (u-v)) (e _), (Fin.succ_ne_zero _).symm]
    --> ⊢ ∀ u_1 ∈ insert u s, D u_1 → u_1 ∈ Submodule.span ℝ (Set.range (Fin.cons (r⁻¹ • (u - v)) e))
    rw [Fin.range_cons, forall_mem_insert]
    --> ⊢ (D u → u ∈ Submodule.span ℝ (insert (r⁻¹ • (u - v)) (Set.range e))) ∧ ∀ x ∈ s, D x → x ∈ Submodule.span ℝ (insert (r⁻¹ • (u - v)) (Set.range e))
    exact ⟨fun _ => Submodule.mem_span_insert.2 ⟨r, v, m, by simp [smul_smul, r0.ne']⟩, fun w a b => Submodule.span_mono (Set.subset_insert _ _) (h w a b)⟩
def P4 (a b c d : F1) (x : X) := a (x 0)*b (x 1)*c (x 2)*d (x 3)
def TF {κ : Type} [Fintype κ] (e : κ → F1) (C : κ → κ → κ → κ → ℝ) (x : X) := ∑ i, ∑ j, ∑ k, ∑ l, C i j k l*P4 (e i) (e j) (e k) (e l) x
lemma rep {F} (h : F ∈ PS) : ∃ s : Finset F1, ∀ (n : ℕ) (e : Fin n → F1), (∀ u ∈ s, D u → u ∈ Submodule.span ℝ (Set.range e)) → ∃ C, F = TF e C := by
  classical
  induction h using Submodule.span_induction with
  | mem f h =>
    --> f : X → ℝ;  h : f ∈ {f | ∃ u, (∀ (i : Fin 4), D (u i)) ∧ f = fun x => ∏ i, u i (x i)}
    --> ⊢ ∃ s, ∀ (n : ℕ) (e : Fin n → Space → ℝ), (∀ u ∈ s, D u → u ∈ Submodule.span ℝ (Set.range e)) → ∃ C, f = TF e C
    obtain ⟨u, d, rfl⟩ := h
    --> u : Fin 4 → Space → ℝ;  d : ∀ (i : Fin 4), D (u i)
    --> ⊢ ∃ s, ∀ (n : ℕ) (e : Fin n → Space → ℝ), … → ∃ C, (fun x => ∏ i, u i (x i)) = TF e C
    refine ⟨univ.image u, fun n e h => ?_⟩
    --> n : ℕ;  e : Fin n → Space → ℝ;  h : ∀ u_1 ∈ image u univ, D u_1 → u_1 ∈ Submodule.span ℝ (Set.range e)
    choose c hc using fun i => (Submodule.mem_span_range_iff_exists_fun ℝ).1 (h (u i) (by simp) (d i))
    --> c : Fin 4 → Fin n → ℝ;  hc : ∀ (i : Fin 4), ∑ i_1, c i i_1 • e i_1 = u i
    refine ⟨fun i j k l => c 0 i*c 1 j*c 2 k*c 3 l, funext fun x => ?_⟩
    --> x : X  ⊢ ∏ i, u i (x i) = TF e (fun i j k l => c 0 i * c 1 j * c 2 k * c 3 l) x
    simp only [Fin.prod_univ_four, ← hc, Finset.sum_apply, Pi.smul_apply, smul_eq_mul, TF, P4]
    --> ⊢ (((∑ x_1, c 0 x_1 * e x_1 (x 0)) * ∑ x_1, c 1 x_1 * e x_1 (x 1)) * ∑ x_1, c 2 x_1 * e x_1 (x 2)) * ∑ x_1, c 3 x_1 * e x_1 (x 3) = ∑ i, ∑ j, ∑ k, ∑ l, c 0 i * c 1 j * c 2 k * c 3 l * (e i (x 0) * e j (x 1) * e k (x 2) * e l (x 3))
    rw [mul_assoc, mul_assoc]; simp only [sum_mul]; simp only [mul_sum]; congr! 4; /-> x✝³ : Fin n;  a✝³ : x✝³ ∈ univ;  x✝² : Fin n;  a✝² : x✝² ∈ univ;  x✝¹ : Fin n;  a✝¹ : x✝¹ ∈ univ;  x✝ : Fin n;  a✝ : x✝ ∈ univ  ⊢ c 0 x✝³ * e x✝³ (x 0) * (c 1 x✝² * e x✝² (x 1) * (c 2 x✝¹ * e x✝¹ (x 2) * (c 3 x✝ * e x✝ (x 3)))) = c 0 x✝³ * c 1 x✝² * c 2 x✝¹ * c 3 x✝ * (e x✝³ (x 0) * e x✝² (x 1) * e x✝¹ (x 2) * e x✝ (x 3)) -/ ring
  --> ⊢ ∃ s, ∀ (n : ℕ) (e : Fin n → Space → ℝ), (∀ u ∈ s, D u → u ∈ Submodule.span ℝ (Set.range e)) → ∃ C, 0 = TF e C
  | zero => exact ⟨∅, fun n e _ => ⟨0, by ext; /-> n : ℕ;  e : Fin n → Space → ℝ;  x✝¹ : ∀ u ∈ ∅, D u → u ∈ Submodule.span ℝ (Set.range e);  x✝ : X  ⊢ 0 x✝ = TF e 0 x✝ -/ simp [TF]⟩⟩
  | add _ _ _ _ a b =>
    --> hx✝ : x✝ ∈ Submodule.span ℝ {f | ∃ u, (∀ (i : Fin 4), D (u i)) ∧ f = fun x => ∏ i, u i (x i)}
    --> hy✝ : y✝ ∈ Submodule.span ℝ {f | ∃ u, (∀ (i : Fin 4), D (u i)) ∧ f = fun x => ∏ i, u i (x i)}
    --> a : ∃ s, ∀ (n : ℕ) (e : Fin n → Space → ℝ), (∀ u ∈ s, D u → u ∈ Submodule.span ℝ (Set.range e)) → ∃ C, x✝ = TF e C
    --> b : ∃ s, ∀ (n : ℕ) (e : Fin n → Space → ℝ), (∀ u ∈ s, D u → u ∈ Submodule.span ℝ (Set.range e)) → ∃ C, y✝ = TF e C
    --> ⊢ ∃ s, ∀ (n : ℕ) (e : Fin n → Space → ℝ), … → ∃ C, x✝ + y✝ = TF e C
    obtain ⟨s, a⟩ := a; obtain ⟨t, b⟩ := b
    --> s : Finset (Space → ℝ)
    --> a : ∀ (n : ℕ) (e : Fin n → Space → ℝ), (∀ u ∈ s, D u → u ∈ Submodule.span ℝ (Set.range e)) → ∃ C, x✝ = TF e C
    --> t : Finset (Space → ℝ)
    --> b : ∀ (n : ℕ) (e : Fin n → Space → ℝ), (∀ u ∈ t, D u → u ∈ Submodule.span ℝ (Set.range e)) → ∃ C, y✝ = TF e C
    refine ⟨s ∪ t, fun n e h => ?_⟩
    --> n : ℕ;  e : Fin n → Space → ℝ;  h : ∀ u ∈ s ∪ t, D u → u ∈ Submodule.span ℝ (Set.range e)
    obtain ⟨A, rfl⟩ := a n e fun u m => h u (by simp [m])
    --> A : Fin n → Fin n → Fin n → Fin n → ℝ
    --> hx✝ : TF e A ∈ Submodule.span ℝ {f | ∃ u, (∀ (i : Fin 4), D (u i)) ∧ f = fun x => ∏ i, u i (x i)}
    --> a : ∀ (n_1 : ℕ) (e_1 : Fin n_1 → Space → ℝ), (∀ u ∈ s, D u → u ∈ Submodule.span ℝ (Set.range e_1)) → ∃ C, TF e A = TF e_1 C
    --> ⊢ ∃ C, TF e A + y✝ = TF e C
    obtain ⟨B, rfl⟩ := b n e fun u m => h u (by simp [m])
    --> B : Fin n → Fin n → Fin n → Fin n → ℝ
    --> hy✝ : TF e B ∈ Submodule.span ℝ {f | ∃ u, (∀ (i : Fin 4), D (u i)) ∧ f = fun x => ∏ i, u i (x i)}
    --> b : ∀ (n_1 : ℕ) (e_1 : Fin n_1 → Space → ℝ), (∀ u ∈ t, D u → u ∈ Submodule.span ℝ (Set.range e_1)) → ∃ C, TF e B = TF e_1 C
    --> ⊢ ∃ C, TF e A + TF e B = TF e C
    exact ⟨A+B, by ext; /-> x✝ : X  ⊢ (TF e A + TF e B) x✝ = TF e (A + B) x✝ -/ simp [TF, add_mul, sum_add_distrib]⟩
  | smul c _ _ a =>
    --> c : ℝ;  hx✝ : x✝ ∈ Submodule.span ℝ {f | ∃ u, (∀ (i : Fin 4), D (u i)) ∧ f = fun x => ∏ i, u i (x i)}
    --> a : ∃ s, ∀ (n : ℕ) (e : Fin n → Space → ℝ), (∀ u ∈ s, D u → u ∈ Submodule.span ℝ (Set.range e)) → ∃ C, x✝ = TF e C
    --> ⊢ ∃ s, ∀ (n : ℕ) (e : Fin n → Space → ℝ), … → ∃ C, c • x✝ = TF e C
    refine a.imp fun s a n e h => ?_
    --> s : Finset (Space → ℝ)
    --> a : ∀ (n : ℕ) (e : Fin n → Space → ℝ), (∀ u ∈ s, D u → u ∈ Submodule.span ℝ (Set.range e)) → ∃ C, x✝ = TF e C
    --> n : ℕ;  e : Fin n → Space → ℝ;  h : ∀ u ∈ s, D u → u ∈ Submodule.span ℝ (Set.range e)
    obtain ⟨A, rfl⟩ := a n e h
    --> A : Fin n → Fin n → Fin n → Fin n → ℝ
    --> hx✝ : TF e A ∈ Submodule.span ℝ {f | ∃ u, (∀ (i : Fin 4), D (u i)) ∧ f = fun x => ∏ i, u i (x i)}
    --> a✝ : ∃ s, ∀ (n_1 : ℕ) (e_1 : Fin n_1 → Space → ℝ), (∀ u ∈ s, D u → u ∈ Submodule.span ℝ (Set.range e_1)) → ∃ C, TF e A = TF e_1 C
    --> a : ∀ (n_1 : ℕ) (e_1 : Fin n_1 → Space → ℝ), (∀ u ∈ s, D u → u ∈ Submodule.span ℝ (Set.range e_1)) → ∃ C, TF e A = TF e_1 C
    --> ⊢ ∃ C, c • TF e A = TF e C
    exact ⟨c • A, by ext; /-> x✝ : X  ⊢ (c • TF e A) x✝ = TF e (c • A) x✝ -/ simp [TF, mul_sum, mul_assoc]⟩
theorem to_tensor {p : F1} (hp : D p) (h1 : S p p = 1) {M : Particles 4} (w : Weight M.potential) (E : ℝ)
    (h : ∀ (n : ℕ) (e : Fin n → F1) (o) (C : Fin n → Fin n → Fin n → Fin n → ℝ), ON e → e o = p → (∀ i j k l, C j i k l = -C i j k l) →
      (∀ i j k l, C i j l k = -C i j k l) → E*S (TF e C) (TF e C) ≤ form M (TF e C) (TF e C))
    {ψ} (t : Test ψ) (P : Pauli 2 ψ) : E*S ψ ψ ≤ form M ψ ψ := by
  obtain ⟨F, a, m⟩ := dense t
  --> F : ℕ → X → ℝ;  a : Approximates F ψ;  m : ∀ (n : ℕ), F n ∈ PS
  have b := app_AS (app_AS a _ (P 0 1 (by decide) (by decide))) _ (P 2 3 (by decide) (by decide))
  --> b : Approximates (fun n => AS (Equiv.swap 2 3) (AS (Equiv.swap 0 1) (F n))) ψ
  refine le_of_tendsto_of_tendsto' ((b.value.mul b.value).integral.const_mul E) (b.tendsto_form b w) fun j => ?_
  --> j : ℕ
  --> ⊢ E * ∫ (x : X), AS (Equiv.swap 2 3) (AS (Equiv.swap 0 1) (F j)) x * AS (Equiv.swap 2 3) (AS (Equiv.swap 0 1) (F j)) x ≤ form M (AS (Equiv.swap 2 3) (AS (Equiv.swap 0 1) (F j))) (AS (Equiv.swap 2 3) (AS (Equiv.swap 0 1) (F j)))
  obtain ⟨s, r⟩ := rep (m j)
  --> s : Finset (Space → ℝ)
  --> r : ∀ (n : ℕ) (e : Fin n → Space → ℝ), (∀ u ∈ s, D u → u ∈ Submodule.span ℝ (Set.range e)) → ∃ C, F j = TF e C
  obtain ⟨n, e, H, ⟨o, ho⟩, z⟩ := gs hp h1 s
  --> n : ℕ;  e : Fin n → Space → ℝ;  H : ON e;  z : ∀ u ∈ s, D u → u ∈ Submodule.span ℝ (Set.range e)
  --> o : Fin n;  ho : e o = p
  obtain ⟨C, c⟩ := r n e z
  --> C : Fin n → Fin n → Fin n → Fin n → ℝ;  c : F j = TF e C
  have e1 (C) : AS (.swap 0 1) (TF e C) = TF e fun i j k l => 1/2*C i j k l + -(1/2)*C j i k l := by
    ext x; simp only [AS, TF, add_mul, mul_assoc, sum_add_distrib, ← mul_sum]; congr 2; rw [sum_comm]
    --> x : X
    --> ⊢ ∑ y, ∑ x_1, ∑ k, ∑ l, C x_1 y k l * P4 (e x_1) (e y) (e k) (e l) (x ∘ ⇑(Equiv.swap 0 1)) = ∑ i, ∑ i_1, ∑ i_2, ∑ i_3, C i_1 i i_2 i_3 * P4 (e i) (e i_1) (e i_2) (e i_3) x
    congr! 5; /-> a✝³ : x✝³ ∈ univ;  a✝² : x✝² ∈ univ;  a✝¹ : x✝¹ ∈ univ;  a✝ : x✝ ∈ univ  ⊢ P4 (e x✝²) (e x✝³) (e x✝¹) (e x✝) (x ∘ ⇑(Equiv.swap 0 1)) = P4 (e x✝³) (e x✝²) (e x✝¹) (e x✝) x -/ simp [P4, Equiv.swap_apply_def, mul_comm]
  have e2 (C) : AS (.swap 2 3) (TF e C) = TF e fun i j k l => 1/2*C i j k l + -(1/2)*C i j l k := by
    ext x; simp only [AS, TF, add_mul, mul_assoc, sum_add_distrib, ← mul_sum]; congr 2
    --> x : X
    --> ⊢ ∑ i, ∑ j, ∑ k, ∑ l, C i j k l * P4 (e i) (e j) (e k) (e l) (x ∘ ⇑(Equiv.swap 2 3)) = ∑ i, ∑ i_1, ∑ i_2, ∑ i_3, C i i_1 i_3 i_2 * P4 (e i) (e i_1) (e i_2) (e i_3) x
    refine sum_congr rfl fun i _ => sum_congr rfl fun j _ => ?_
    --> r : ∀ (n : ℕ) (e : Fin n → Space → ℝ), (∀ u ∈ s, D u → u ∈ Submodule.span ℝ (Set.range e)) → ∃ C, F j✝ = TF e C
    --> c : F j✝ = TF e C✝;  i : Fin n;  x✝¹ : i ∈ univ;  j : Fin n;  x✝ : j ∈ univ
    --> ⊢ … = ∑ i_1, ∑ i_2, C i j i_2 i_1 * P4 (e i) (e j) (e i_1) (e i_2) x
    rw [sum_comm]; congr! 3; /-> a✝¹ : x✝¹ ∈ univ;  a✝ : x✝ ∈ univ  ⊢ P4 (e i) (e j) (e x✝) (e x✝¹) (x ∘ ⇑(Equiv.swap 2 3)) = P4 (e i) (e j) (e x✝¹) (e x✝) x -/ exact mul_right_comm _ _ _
  simp only [c, e1, e2]
  exact h n e o _ H ho (by intros; ring) (by intros; /-> ⊢ 1 / 2 * (1 / 2 * C i✝ j✝ l✝ k✝ + -(1 / 2) * C j✝ i✝ l✝ k✝) + -(1 / 2) * (1 / 2 * C i✝ j✝ k✝ l✝ + -(1 / 2) * C j✝ i✝ k✝ l✝) = -(1 / 2 * (1 / 2 * C i✝ j✝ k✝ l✝ + -(1 / 2) * C j✝ i✝ k✝ l✝) + -(1 / 2) * (1 / 2 * C i✝ j✝ l✝ k✝ + -(1 / 2) * C j✝ i✝ l✝ k✝)) -/ ring)
end LN
end
end

-- Module Alg
section
noncomputable section
namespace LN
open Finset QM
variable {κ α β : Type} [Fintype κ] [DecidableEq κ] [Fintype α] [Fintype β] (o : κ)
def mk (i : κ) : ℝ := if i = o then 0 else 1
@[simp] lemma mk_o : mk o o = 0 := by simp [mk]
lemma sum_mk (g : κ → ℝ) : ∑ i, mk o i * g i = ∑ i, g i - g o := by
  have : ∀ i, mk o i * g i = g i - if i = o then g i else 0 := fun i => by unfold mk; /-> i : κ  ⊢ (if i = o then 0 else 1) * g i = g i - if i = o then g i else 0 -/ split_ifs <;> simp
  simp [this]
@[simp] lemma mk_sq (i : κ) : mk o i ^ 2 = mk o i := by unfold mk; /-> ⊢ (if i = o then 0 else 1) ^ 2 = if i = o then 0 else 1 -/ split_ifs <;> simp
lemma mk_of {g : κ → ℝ} (h : g o = 0) (i : κ) : mk o i * g i = g i := by
  unfold mk; /-> ⊢ (if i = o then 0 else 1) * g i = g i -/ split_ifs with e <;> simp [*]
def n2 (f : κ → κ → ℝ) := ∑ i, ∑ k, f i k ^ 2
def d2 (f g : κ → κ → ℝ) := ∑ i, ∑ k, f i k * g i k
def qq (f : κ → κ → ℝ) (i k : κ) := mk o i * (mk o k * f i k)
lemma n2_nn (f : κ → κ → ℝ) : 0 ≤ n2 f := by unfold n2; positivity
lemma n2_tr (f : κ → κ → ℝ) : n2 (fun i k => f k i) = n2 f := sum_comm
lemma n2_qq (f : κ → κ → ℝ) : n2 (qq o f) = n2 f - ∑ k, f o k ^ 2 - ∑ i, f i o ^ 2 + f o o ^ 2 := by
  simp only [n2, qq, mul_pow, mk_sq, ← mul_sum, sum_mk, sum_sub_distrib]; /-> ⊢ ∑ x, ∑ i, f x i ^ 2 - ∑ x, f x o ^ 2 - (∑ i, f o i ^ 2 - f o o ^ 2) = ∑ i, ∑ k, f i k ^ 2 - ∑ k, f o k ^ 2 - ∑ i, f i o ^ 2 + f o o ^ 2 -/ ring
lemma cs2 (f g : κ → κ → ℝ) : d2 f g ^ 2 ≤ n2 f * n2 g := by
  simpa only [Fintype.sum_prod_type, d2, n2] using sum_mul_sq_le_sq_mul_sq univ (fun p : κ × κ => f p.1 p.2) (fun p => g p.1 p.2)
lemma tan2 (U Z : κ → κ → ℝ) (t : ℝ) (h : d2 U Z = n2 U * t) : n2 U * t ^ 2 ≤ n2 Z := by
  have := cs2 U Z
  --> this : d2 U Z ^ 2 ≤ n2 U * n2 Z
  rw [h] at this
  --> this : (n2 U * t) ^ 2 ≤ n2 U * n2 Z
  rcases (n2_nn U).eq_or_lt with e | e
  --> e : 0 = n2 U
  · simp [← e, n2_nn]
  --> e : 0 < n2 U
  · exact le_of_mul_le_mul_left (by linarith) e
lemma rot3 (g : α → β → κ → ℝ) : ∑ a, ∑ b, ∑ c, g a b c = ∑ c, ∑ a, ∑ b, g a b c :=
  (sum_congr rfl fun _ _ => sum_comm).trans sum_comm
lemma flip4 (g : κ → κ → κ → κ → ℝ) : ∑ a, ∑ b, ∑ c, ∑ d, g a b c d = ∑ c, ∑ d, ∑ a, ∑ b, g a b c d :=
  (rot3 _).trans (sum_congr rfl fun _ _ => rot3 _)
lemma anti2 (Z G : κ → κ → ℝ) (h : ∀ k l, Z l k = -Z k l) :
    4 * d2 G Z - 2 * n2 G + 2 * ∑ k, ∑ l, G k l * G l k ≤ n2 Z := by
  have h1 : ∑ k, ∑ l, (2*(G k l*Z k l)+2*(G l k*Z l k)-G k l^2-G l k^2+2*(G k l*G l k)) ≤ n2 Z :=
    sum_le_sum fun k _ => sum_le_sum fun l _ => by rw [h k l]; /-> k : κ;  x✝¹ : k ∈ univ;  l : κ;  x✝ : l ∈ univ  ⊢ 2 * (G k l * Z k l) + 2 * (G l k * -Z k l) - G k l ^ 2 - G l k ^ 2 + 2 * (G k l * G l k) ≤ Z k l ^ 2 -/ nlinarith [sq_nonneg (Z k l-G k l+G l k)]
  simp only [sum_add_distrib, sum_sub_distrib, ← mul_sum] at h1
  --> h1 : 2 * ∑ i, ∑ i_1, G i i_1 * Z i i_1 + 2 * ∑ i, ∑ i_1, G i_1 i * Z i_1 i - ∑ x, ∑ x_1, G x x_1 ^ 2 - ∑ x, ∑ x_1, G x_1 x ^ 2 + 2 * ∑ i, ∑ i_1, G i i_1 * G i_1 i ≤ n2 Z
  have a : ∑ k, ∑ l, G l k*Z l k = d2 G Z := sum_comm
  have b := n2_tr G
  --> b : (n2 fun i k => G k i) = n2 G
  unfold n2 d2 at *; /-> h1 : … ≤ ∑ i, ∑ k, Z i k ^ 2;  a : ∑ k, ∑ l, G l k * Z l k = ∑ i, ∑ k, G i k * Z i k;  b : ∑ i, ∑ k, (fun i k => G k i) i k ^ 2 = ∑ i, ∑ k, G i k ^ 2  ⊢ 4 * ∑ i, ∑ k, G i k * Z i k - 2 * ∑ i, ∑ k, G i k ^ 2 + 2 * ∑ k, ∑ l, G k l * G l k ≤ ∑ i, ∑ k, Z i k ^ 2 -/ linarith
lemma anti3 (U : κ → κ → ℝ) (Z : κ → κ → κ → ℝ) (t : κ → ℝ) (h : ∀ j k l, Z j l k = -Z j k l)
    (ht : ∀ k, d2 U (fun j l => Z j k l) = n2 U * t k) : 2 * n2 U * ∑ k, t k ^ 2 ≤ ∑ j, n2 (Z j) := by
  have h1 := sum_le_sum (s := univ) fun j _ => anti2 (Z j) (fun k l => t k * U j l) (h j)
  --> h1 : ∑ i, ((4 * d2 (fun k l => t k * U i l) (Z i) - 2 * n2 fun k l => t k * U i l) + 2 * ∑ k, ∑ l, t k * U i l * (t l * U i k)) ≤ ∑ i, n2 (Z i)
  have a : ∑ j, d2 (fun k l => t k * U j l) (Z j) = n2 U * ∑ k, t k ^ 2 := by
    unfold d2 at *; rw [sum_comm, mul_sum]; simp only [mul_assoc, ← mul_sum, ht]
    --> ht : ∀ (k : κ), ∑ i, ∑ k_1, U i k_1 * (fun j l => Z j k l) i k_1 = n2 U * t k
    --> h1 : ∑ i, ((4 * ∑ i_1, ∑ k, (fun k l => t k * U i l) i_1 k * Z i i_1 k - 2 * n2 fun k l => t k * U i l) + …) ≤ ∑ i, n2 (Z i)
    --> ⊢ ∑ x, t x * (n2 U * t x) = n2 U * ∑ i, t i ^ 2
    exact (sum_congr rfl fun _ _ => by ring).trans (mul_sum _ _ _).symm
  have b : ∑ j, n2 (fun k l => t k * U j l) = (∑ k, t k ^ 2) * n2 U := by
    simp only [n2, mul_pow, ← mul_sum, ← sum_mul]
  have c : 0 ≤ ∑ j, ∑ k, ∑ l, t k * U j l * (t l * U j k) := sum_nonneg fun j _ => by
    --> j : κ;  x✝ : j ∈ univ  ⊢ 0 ≤ ∑ k, ∑ l, t k * U j l * (t l * U j k)
    have := mul_self_nonneg (∑ k, t k * U j k)
    --> this : 0 ≤ (∑ k, t k * U j k) * ∑ k, t k * U j k
    rw [sum_mul_sum] at this
    --> this : 0 ≤ ∑ i, ∑ j_1, t i * U j i * (t j_1 * U j j_1)
    exact this.trans_eq (by congr! 2; /-> a✝¹ : x✝¹ ∈ univ;  a✝ : x✝ ∈ univ  ⊢ t x✝¹ * U j x✝¹ * (t x✝ * U j x✝) = t x✝¹ * U j x✝ * (t x✝ * U j x✝¹) -/ ring)
  simp only [sum_add_distrib, sum_sub_distrib, ← mul_sum] at h1
  --> h1 : (4 * ∑ i, d2 (fun k l => t k * U i l) (Z i) - 2 * ∑ i, n2 fun k l => t k * U i l) + 2 * ∑ i, … ≤ ∑ i, n2 (Z i)
  linarith
lemma cs3 (G U : κ → κ → ℝ) (v : κ → ℝ) (hv : ∑ i, v i^2 ≤ 1) :
    d2 G (fun i k => v i * ∑ j, v j * U j k) ^ 2 ≤ n2 fun i j => ∑ k, G i k * U j k := by
  have h := cs2 (fun i j => v i * v j) fun i j => ∑ k, G i k * U j k
  --> h : (d2 (fun i j => v i * v j) fun i j => ∑ k, G i k * U j k) ^ 2 ≤ (n2 fun i j => v i * v j) * n2 fun i j => ∑ k, G i k * U j k
  have a : n2 (fun i j => v i * v j) ≤ 1 := by
    simp only [n2, mul_pow, ← mul_sum, ← sum_mul]; /-> ⊢ (∑ i, v i ^ 2) * ∑ i, v i ^ 2 ≤ 1 -/ exact mul_le_one₀ hv (by positivity) hv
  refine le_trans (le_of_eq ?_) (h.trans (mul_le_of_le_one_left (n2_nn _) a))
  --> ⊢ (d2 G fun i k => v i * ∑ j, v j * U j k) ^ 2 = (d2 (fun i j => v i * v j) fun i j => ∑ k, G i k * U j k) ^ 2
  simp only [d2, mul_sum]; congr! 2; rw [sum_comm]; congr! 2; /-> x✝² : κ;  a✝² : x✝² ∈ univ;  x✝¹ : κ;  a✝¹ : x✝¹ ∈ univ;  x✝ : κ;  a✝ : x✝ ∈ univ  ⊢ G x✝² x✝ * (v x✝² * (v x✝¹ * U x✝¹ x✝)) = v x✝² * v x✝¹ * (G x✝² x✝ * U x✝¹ x✝) -/ ring
def vv (v : κ → ℝ) (U : κ → κ → ℝ) := ∑ i, ∑ k, v i * v k * U i k
lemma proj_le (U : κ → κ → ℝ) (v : κ → ℝ) (hv : ∑ i, v i^2 ≤ 1) :
    n2 (fun i k => U i k - v i * ∑ j, v j * U j k) ≤ n2 U - vv v U ^ 2 := by
  have a : vv v U ^ 2 ≤ ∑ k, (∑ j, v j * U j k)^2 := by
    refine le_trans (le_of_eq ?_) ((sum_mul_sq_le_sq_mul_sq univ v _).trans (mul_le_of_le_one_left (by positivity) hv))
    --> ⊢ vv v U ^ 2 = (∑ i, v i * ∑ j, v j * U j i) ^ 2
    simp only [vv, mul_sum]; rw [sum_comm]; congr! 3; /-> x✝¹ : κ;  a✝¹ : x✝¹ ∈ univ;  x✝ : κ;  a✝ : x✝ ∈ univ  ⊢ v x✝ * v x✝¹ * U x✝ x✝¹ = v x✝¹ * (v x✝ * U x✝ x✝¹) -/ ring
  refine le_trans ?_ (sub_le_sub_left a _)
  --> ⊢ (n2 fun i k => U i k - v i * ∑ j, v j * U j k) ≤ n2 U - ∑ k, (∑ j, v j * U j k) ^ 2
  rw [← n2_tr, ← n2_tr U]; simp only [n2]; rw [← sum_sub_distrib]
  --> ⊢ ∑ x, ∑ x_1, (U x_1 x - v x_1 * ∑ j, v j * U j x) ^ 2 ≤ ∑ x, (∑ x_1, U x_1 x ^ 2 - (∑ j, v j * U j x) ^ 2)
  refine sum_le_sum fun k _ => ?_
  --> k : κ;  x✝ : k ∈ univ
  --> ⊢ ∑ x, (U x k - v x * ∑ j, v j * U j k) ^ 2 ≤ ∑ x, U x k ^ 2 - (∑ j, v j * U j k) ^ 2
  generalize hw : ∑ j, v j * U j k = w
  --> w : ℝ;  hw : ∑ j, v j * U j k = w  ⊢ ∑ x, (U x k - v x * w) ^ 2 ≤ ∑ x, U x k ^ 2 - w ^ 2
  have : ∀ i, (U i k - v i*w)^2 = U i k^2 - 2*w*(v i*U i k) + w^2*v i^2 := fun i => by ring
  simp only [this, sum_add_distrib, sum_sub_distrib, ← mul_sum, hw]; /-> ⊢ ∑ x, U x k ^ 2 - 2 * w * w + w ^ 2 * ∑ i, v i ^ 2 ≤ ∑ x, U x k ^ 2 - w ^ 2 -/ nlinarith [sq_nonneg w]
lemma half_ex (G U : κ → κ → ℝ) (v : κ → ℝ) (hv : ∑ i, v i^2 ≤ 1) :
    d2 G U ^ 2 ≤ 2 * n2 (fun i j => ∑ k, G i k * U j k) + 2 * (n2 G * (n2 U - vv v U^2)) := by
  have a := cs3 G U v hv
  --> a : (d2 G fun i k => v i * ∑ j, v j * U j k) ^ 2 ≤ n2 fun i j => ∑ k, G i k * U j k
  have b := (cs2 G _).trans (mul_le_mul_of_nonneg_left (proj_le U v hv) (n2_nn G))
  --> b : (d2 G fun i k => U i k - v i * ∑ j, v j * U j k) ^ 2 ≤ n2 G * (n2 U - vv v U ^ 2)
  have : d2 G (fun i k => U i k - v i * ∑ j, v j * U j k) = d2 G U - d2 G (fun i k => v i * ∑ j, v j * U j k) := by
    simp only [d2, mul_sub, sum_sub_distrib]
  rw [this] at b
  --> b : (d2 G U - d2 G fun i k => v i * ∑ j, v j * U j k) ^ 2 ≤ n2 G * (n2 U - vv v U ^ 2)
  nlinarith [sq_nonneg (d2 G U - 2*d2 G (fun i k => v i * ∑ j, v j * U j k))]
lemma anti4 (U G : κ → κ → ℝ) (Y : κ → κ → κ → κ → ℝ) (h : ∀ i j k l, Y j i k l = -Y i j k l)
    (h' : ∀ i j k l, Y i j l k = -Y i j k l) (ht : ∀ i k, d2 U (fun j l => Y i j k l) = n2 U * G i k) (s : ℝ) :
    4*(2*s*(n2 U*n2 G) - s^2*(n2 U*n2 G + d2 G U^2 - n2 (fun i j => ∑ k, G i k * U j k)
      - n2 (fun i j => ∑ k, G k i * U k j))) ≤ ∑ i, ∑ j, n2 (Y i j) := by
  let X := fun i j k l => 2*s*(G i k*(U j l*Y i j k l)) - s^2*(G i k^2*U j l^2 + (G i k*U i k)*(G j l*U j l)
    - (G i k*U j k)*(G i l*U j l) - (G i k*U i l)*(G j k*U j l))
  have a : ∑ i, ∑ j, ∑ k, ∑ l, (X i j k l+X j i k l+X i j l k+X j i l k) ≤ ∑ i, ∑ j, n2 (Y i j) := by
    unfold n2; gcongr with i _ j _ k _ l _
    --> i : κ;  a✝³ : i ∈ univ;  j : κ;  a✝² : j ∈ univ;  k : κ;  a✝¹ : k ∈ univ;  l : κ;  a✝ : l ∈ univ
    --> ⊢ X i j k l + X j i k l + X i j l k + X j i l k ≤ Y i j k l ^ 2
    simp only [X, h i j, h' i j k l]
    linarith [sq_nonneg (Y i j k l - s*(G i k*U j l-G j k*U i l-G i l*U j k+G j l*U i k))]
  have e1 : ∀ i j, ∑ k, ∑ l, X i j l k = ∑ k, ∑ l, X i j k l := fun _ _ => sum_comm
  have e2 : ∑ i, ∑ j, ∑ k, ∑ l, X j i k l = ∑ i, ∑ j, ∑ k, ∑ l, X i j k l := sum_comm
  simp only [sum_add_distrib, e1, e2] at a
  --> a : ∑ x, ∑ x_1, ∑ x_2, ∑ x_3, X x x_1 x_2 x_3 + ∑ x, ∑ x_1, ∑ x_2, ∑ x_3, X x x_1 x_2 x_3 + ∑ x, ∑ x_1, ∑ x_2, ∑ x_3, X x x_1 x_2 x_3 + ∑ x, ∑ x_1, ∑ x_2, ∑ x_3, X x x_1 x_2 x_3 ≤ ∑ i, ∑ j, n2 (Y i j)
  have b : ∑ i, ∑ j, ∑ k, ∑ l, G i k*(U j l*Y i j k l) = n2 U*n2 G := by
    conv_rhs => rw [n2.eq_1 G, mul_sum]
    --> ⊢ ∑ i, ∑ j, ∑ k, ∑ l, G i k * (U j l * Y i j k l) = ∑ i, n2 U * ∑ k, G i k ^ 2
    congr! 1 with i; rw [sum_comm, mul_sum]; congr! 1 with k
    --> i : κ;  a✝¹ : i ∈ univ;  k : κ;  a✝ : k ∈ univ
    --> ⊢ ∑ x, ∑ l, G i k * (U x l * Y i x k l) = n2 U * G i k ^ 2
    unfold d2 at ht; simp only [← mul_sum, ht]; /-> ht : ∀ (i k : κ), ∑ i_1, ∑ k_1, U i_1 k_1 * (fun j l => Y i j k l) i_1 k_1 = n2 U * G i k  ⊢ G i k * (n2 U * G i k) = n2 U * G i k ^ 2 -/ ring
  have c : ∑ i, ∑ j, ∑ k, ∑ l, (G i k*U i l)*(G j k*U j l) = n2 (fun i j => ∑ k, G k i * U k j) := by
    rw [flip4]; /-> ⊢ ∑ c, ∑ d, ∑ a, ∑ b, G a c * U a d * (G b c * U b d) = n2 fun i j => ∑ k, G k i * U k j -/ simp only [n2, sq, sum_mul_sum]
  simp only [X, sum_add_distrib, sum_sub_distrib, ← mul_sum, ← sum_mul] at a b
  --> b : ∑ x, ∑ x_1, ∑ x_2, G x x_2 * ∑ i, U x_1 i * Y x x_1 x_2 i = n2 U * n2 G
  rw [b, c] at a
  simp only [n2, d2, sq] at a ⊢; /-> ⊢ 4 * (2 * s * ((∑ x, ∑ x_1, U x x_1 * U x x_1) * ∑ x, ∑ x_1, G x x_1 * G x x_1) - s * s * ((∑ x, ∑ x_1, U x x_1 * U x x_1) * ∑ x, ∑ x_1, G x x_1 * G x x_1 + (∑ i, ∑ k, G i k * U i k) * ∑ i, ∑ k, G i k * U i k - ∑ x, ∑ x_1, (∑ k, G x k * U x_1 k) * ∑ k, G x k * U x_1 k - ∑ x, ∑ x_1, (∑ k, G k x * U k x_1) * ∑ k, G k x * U k x_1)) ≤ ∑ x, ∑ j, ∑ x_1, ∑ x_2, Y x j x_1 x_2 * Y x j x_1 x_2 -/ linarith
lemma two_case (U G : κ → κ → ℝ) (v : κ → ℝ) (hv : ∑ i, v i^2 ≤ 1) (Y : κ → κ → κ → κ → ℝ) (h : ∀ i j k l, Y j i k l = -Y i j k l)
    (h' : ∀ i j k l, Y i j l k = -Y i j k l) (ht : ∀ i k, d2 U (fun j l => Y i j k l) = n2 U * G i k)
    {D c τ : ℝ} (hD : 0 ≤ D) (hτ : 0 ≤ τ) (h1 : 0 ≤ c + D*n2 G) (h2 : 0 ≤ c + τ/4 + D/2*n2 G) :
    0 ≤ n2 U*c + τ*(n2 U - vv v U^2) + D*(∑ i, ∑ j, n2 (Y i j))/4 := by
  have a := (n2_nn _).trans (proj_le U v hv)
  --> a : 0 ≤ n2 U - vv v U ^ 2
  have A := anti4 U G Y h h' ht
  --> A : ∀ (s : ℝ), 4 * (2 * s * (n2 U * n2 G) - s ^ 2 * ((n2 U * n2 G + d2 G U ^ 2 - n2 fun i j => ∑ k, G i k * U j k) - n2 fun i j => ∑ k, G k i * U k j)) ≤ ∑ i, ∑ j, n2 (Y i j)
  generalize ∑ i, ∑ j, n2 (Y i j) = y at *
  --> y : ℝ;  A : ∀ (s : ℝ), … ≤ y  ⊢ 0 ≤ n2 U * c + τ * (n2 U - vv v U ^ 2) + D * y / 4
  rcases le_total (4*(n2 U - vv v U^2)) (n2 U) with e | e
  --> e : 4 * (n2 U - vv v U ^ 2) ≤ n2 U
  · have b := half_ex G U v hv
    --> b : d2 G U ^ 2 ≤ (2 * n2 fun i j => ∑ k, G i k * U j k) + 2 * (n2 G * (n2 U - vv v U ^ 2))
    have b' := half_ex (fun i k => G k i) (fun i k => U k i) v hv
    --> b' : (d2 (fun i k => G k i) fun i k => U k i) ^ 2 ≤ (2 * n2 fun i j => ∑ k, G k i * U k j) + 2 * ((n2 fun i k => G k i) * ((n2 fun i k => U k i) - (vv v fun i k => U k i) ^ 2))
    rw [n2_tr G, n2_tr U, show d2 (fun i k => G k i) (fun i k => U k i) = d2 G U from sum_comm,
      show vv v (fun i k => U k i) = vv v U from sum_comm.trans (by simp only [vv, mul_comm])] at b'
    --> b' : d2 G U ^ 2 ≤ (2 * n2 fun i j => ∑ k, G k i * U k j) + 2 * (n2 G * (n2 U - vv v U ^ 2))
    have : 0 ≤ y/4 - (n2 U - 2*(n2 U - vv v U^2))*n2 G := by linarith [A 1]
    linarith [mul_nonneg hD this, mul_nonneg a h2, mul_nonneg (sub_nonneg.2 e) h1]
  --> e : n2 U ≤ 4 * (n2 U - vv v U ^ 2)
  · have : 0 ≤ y/4 - n2 U*n2 G/2 := by
      linarith [A (1/2), cs2 G U, n2_nn (fun i j => ∑ k, G i k * U j k), n2_nn (fun i j => ∑ k, G k i * U k j)]
    linarith [mul_nonneg hD this, mul_nonneg (n2_nn U) h2, mul_nonneg (sub_nonneg.2 e) hτ]

def SOS (Q : (α → ℝ) → ℝ) := ∃ (m : ℕ) (L : Fin m → α → ℝ), ∀ x, Q x = ∑ r, (∑ i, L r i * x i)^2
def SOS2 (Q : (κ → κ → ℝ) → ℝ) := ∃ (m : ℕ) (L : Fin m → κ → κ → ℝ), ∀ x, Q x = ∑ r, d2 (L r) x^2
lemma SOS.ind {Q : (α → ℝ) → ℝ} (h : SOS Q) (P : ((α → ℝ) → ℝ) → Prop) (z : P fun _ => 0)
    (a : ∀ A B, P A → P B → P fun x => A x + B x) (s : ∀ L : α → ℝ, P fun x => (∑ i, L i * x i)^2) : P Q := by
  obtain ⟨m, L, h⟩ := h
  --> m : ℕ;  L : Fin m → α → ℝ;  h : ∀ (x : α → ℝ), Q x = ∑ r, (∑ i, L r i * x i) ^ 2
  have := sum_induction (s := univ) (fun r (x : α → ℝ) => (∑ i, L r i * x i)^2) P a z fun r _ => s _
  --> this : P (∑ x, fun x_1 => (∑ i, L x i * x_1 i) ^ 2)
  convert this; ext x; /-> x : α → ℝ  ⊢ Q x = (∑ x, fun x_1 => (∑ i, L x i * x_1 i) ^ 2) x -/ simp [h]
lemma SOS2.ind {Q : (κ → κ → ℝ) → ℝ} (h : SOS2 Q) (P : ((κ → κ → ℝ) → ℝ) → Prop) (z : P fun _ => 0)
    (a : ∀ A B, P A → P B → P fun x => A x + B x) (s : ∀ L, P fun x => d2 L x^2) : P Q := by
  obtain ⟨m, L, h⟩ := h
  --> m : ℕ;  L : Fin m → κ → κ → ℝ;  h : ∀ (x : κ → κ → ℝ), Q x = ∑ r, d2 (L r) x ^ 2
  have := sum_induction (s := univ) (fun r x => d2 (L r) x^2) P a z fun r _ => s _
  --> this : P (∑ x, fun x_1 => d2 (L x) x_1 ^ 2)
  convert this; ext x; /-> x : κ → κ → ℝ  ⊢ Q x = (∑ x, fun x_1 => d2 (L x) x_1 ^ 2) x -/ simp [h]
lemma SOS.neg {Q : (α → ℝ) → ℝ} (h : SOS Q) {x y : α → ℝ} (e : ∀ i, x i = -y i) : Q x = Q y := by
  obtain ⟨m, L, h⟩ := h; /-> m : ℕ;  L : Fin m → α → ℝ;  h : ∀ (x : α → ℝ), Q x = ∑ r, (∑ i, L r i * x i) ^ 2 -/ simp [h, e]

structure Setup (C : κ → κ → κ → κ → ℝ) (U F : κ → κ → ℝ) : Prop where
  a : ∀ i j k l, C j i k l = -C i j k l
  b : ∀ i j k l, C i j l k = -C i j k l
  u : ∀ i k, C i o k o = U i k
  f : ∀ i k, d2 U (fun j l => C i j k l) = n2 U * F i k
  one : F o o = 1
variable {o} {C : κ → κ → κ → κ → ℝ} {U F : κ → κ → ℝ}
lemma n2_anti (o : κ) (Z : κ → κ → ℝ) (h : ∀ k l, Z l k = -Z k l) : n2 Z = n2 (qq o Z) + 2*∑ k, Z k o^2 := by
  have : Z o o = 0 := by linarith [h o o]
  have e := fun k => h k o
  --> e : ∀ (k : κ), Z o k = -Z k o
  rw [n2_qq, this]; simp only [sum_congr rfl fun k (_ : k ∈ univ) => (by rw [e k, neg_sq] : Z o k^2 = Z k o^2)]; /-> ⊢ n2 Z = n2 Z - ∑ k, Z k o ^ 2 - ∑ k, Z k o ^ 2 + 0 ^ 2 + 2 * ∑ k, Z k o ^ 2 -/ ring
namespace Setup
variable (H : Setup o C U F)
include H
lemma a0 (i k l) : C i i k l = 0 := by linarith [H.a i i k l]
lemma b0 (i j k) : C i j k k = 0 := by linarith [H.b i j k k]
lemma u0 (k) : U o k = 0 := by rw [← H.u, H.a0]
lemma u1 (k) : U k o = 0 := by rw [← H.u, H.b0]
lemma u' (j k) : C o j k o = -U j k := by rw [H.a, H.u]
lemma flip : Setup o (fun i j k l => C k l i j) (fun i k => U k i) (fun i k => F k i) :=
  ⟨fun _ _ _ _ => H.b .., fun _ _ _ _ => H.a .., fun _ _ => H.u .., fun i k => by rw [n2_tr U, ← H.f]; exact sum_comm, H.one⟩
lemma dq (Z : κ → κ → ℝ) : d2 U (qq o Z) = d2 U Z := by
  unfold d2; congr! 2 with j _ l; simp only [qq, LN.mk]; /-> j : κ;  a✝¹ : j ∈ univ;  l : κ;  a✝ : l ∈ univ  ⊢ U j l * ((if j = o then 0 else 1) * ((if l = o then 0 else 1) * Z j l)) = U j l * Z j l -/ split_ifs <;> simp [*, H.u0, H.u1]
lemma dq' (Z Z' : κ → κ → ℝ) (c : ℝ) (h : ∀ j l, j ≠ o → l ≠ o → Z' j l = c * Z j l) : d2 U Z' = c * d2 U Z := by
  simp only [d2, mul_sum]; congr! 2 with j _ l
  --> j : κ;  a✝¹ : j ∈ univ;  l : κ;  a✝ : l ∈ univ  ⊢ U j l * Z' j l = c * (U j l * Z j l)
  by_cases a : j = o; /-> a : j = o -/ simp [a, H.u0]
  --> a : ¬j = o
  by_cases b : l = o; /-> b : l = o -/ simp [b, H.u1]
  --> b : ¬l = o
  rw [h j l a b]; /-> ⊢ U j l * (c * Z j l) = c * (U j l * Z j l) -/ ring
lemma fl (L : κ → ℝ) (k) : d2 U (fun j l => ∑ i, L i * C i j k l) = n2 U * ∑ i, L i * F i k := by
  simp only [mul_sum, mul_left_comm (n2 U), ← H.f]
  --> ⊢ (d2 U fun j l => ∑ i, L i * C i j k l) = ∑ x, L x * d2 U fun j l => C x j k l
  simp only [d2, mul_sum]; rw [rot3]; congr! 3; /-> a✝² : x✝² ∈ univ;  a✝¹ : x✝¹ ∈ univ;  a✝ : x✝ ∈ univ  ⊢ U x✝¹ x✝ * (L x✝² * C x✝² x✝¹ k x✝) = L x✝² * (U x✝¹ x✝ * C x✝² x✝¹ k x✝) -/ ring
lemma kin {Q : (κ → ℝ) → ℝ} (hQ : SOS Q) {θ : ℝ} (hθ : θ ≤ 1) :
    2*∑ k, Q (fun i => U i k) + ∑ k, ∑ l, Q (fun i => LN.mk o k*(LN.mk o l*C i o k l))
    + 2*θ*∑ j, ∑ k, Q (fun i => LN.mk o i*(LN.mk o j*C i j k o))
    + 2*n2 U*(∑ k, Q (fun i => F i k) - θ*Q (fun i => LN.mk o i*F i o)) ≤ ∑ j, ∑ k, ∑ l, Q fun i => C i j k l := by
  revert hθ; intro hθ
  apply hQ.ind (P := fun Q => 2*∑ k, Q (fun i => U i k) + ∑ k, ∑ l, Q (fun i => LN.mk o k*(LN.mk o l*C i o k l))
    + 2*θ*∑ j, ∑ k, Q (fun i => LN.mk o i*(LN.mk o j*C i j k o))
    + 2*n2 U*(∑ k, Q (fun i => F i k) - θ*Q (fun i => LN.mk o i*F i o)) ≤ ∑ j, ∑ k, ∑ l, Q fun i => C i j k l)
  --> ⊢ (((2 * ∑ k, (fun x => 0) fun i => U i k) + ∑ k, ∑ l, (fun x => 0) …) + 2 * θ * ∑ j, ∑ k, (fun x => 0) …) + 2 * n2 U * ((∑ k, (fun x => 0) fun i => F i k) - θ * (fun x => 0) fun i => LN.mk o i * F i o) ≤ ∑ j, ∑ k, ∑ l, (fun x => 0) fun i => C i j k l
  · simp
  · intro A B a b; simp only [sum_add_distrib]; linarith
  --> ⊢ ∀ (L : κ → ℝ), (((2 * ∑ k, (fun x => (∑ i, L i * x i) ^ 2) fun i => U i k) + ∑ k, ∑ l, (fun x => (∑ i, L i * x i) ^ 2) …) + 2 * θ * ∑ j, ∑ k, (fun x => (∑ i, L i * x i) ^ 2) …) + 2 * n2 U * ((∑ k, (fun x => (∑ i, L i * x i) ^ 2) fun i => F i k) - θ * (fun x => (∑ i, L i * x i) ^ 2) fun i => LN.mk o i * F i o) ≤ ∑ j, ∑ k, ∑ l, (fun x => (∑ i, L i * x i) ^ 2) fun i => C i j k l
  intro L
  --> L : κ → ℝ
  have hf := H.fl L
  --> hf : ∀ (k : κ), (d2 U fun j l => ∑ i, L i * C i j k l) = n2 U * ∑ i, L i * F i k
  obtain ⟨Z, hZ⟩ : ∃ Z : κ → κ → κ → ℝ, ∀ j k l, ∑ i, L i*C i j k l = Z j k l := ⟨_, fun _ _ _ => rfl⟩
  obtain ⟨t, ht⟩ : ∃ t : κ → ℝ, ∀ k, ∑ i, L i*F i k = t k := ⟨_, fun _ => rfl⟩
  have an (j k l) : Z j l k = -Z j k l := by simp [← hZ, H.b _ j k l]
  have hu (k) : ∑ i, L i*U i k = Z o k o := by simp [← hZ, H.u]
  simp only [mul_left_comm (L _) (LN.mk o _), ← mul_sum, sum_mk, hZ, ht, hu, H.one, H.u'] at hf ⊢
  --> hf : ∀ (k : κ), (d2 U fun j l => Z j k l) = n2 U * t k
  --> ⊢ 2 * ∑ x, Z o x o ^ 2 + ∑ x, ∑ x_1, (LN.mk o x * (LN.mk o x_1 * Z o x x_1)) ^ 2 + 2 * θ * ∑ x, ∑ x_1, (LN.mk o x * Z x x_1 o - LN.mk o x * (L o * -U x x_1)) ^ 2 + 2 * n2 U * (∑ x, t x ^ 2 - θ * (t o - L o * 1) ^ 2) ≤ ∑ x, ∑ x_1, ∑ x_2, Z x x_1 x_2 ^ 2
  have a := anti3 U (fun j k l => LN.mk o j*qq o (Z j) k l) (fun k => LN.mk o k*t k)
    (fun j k l => by simp only [qq, an j k l]; ring) fun k => by
      --> k : κ  ⊢ (d2 U fun j l => LN.mk o j * qq o (Z j) k l) = n2 U * (LN.mk o k * t k)
      rw [H.dq' (fun j l => Z j k l) _ (LN.mk o k) (fun j l a b => by simp [qq, LN.mk, a, b]), hf]; /-> ⊢ LN.mk o k * (n2 U * t k) = n2 U * (LN.mk o k * t k) -/ ring
  --> a : 2 * n2 U * ∑ k, (LN.mk o k * t k) ^ 2 ≤ ∑ j, n2 fun k l => LN.mk o j * qq o (Z j) k l
  have b := tan2 U (fun j k => LN.mk o j*Z j k o) (-t o) (by
    --> ⊢ (d2 U fun j k => LN.mk o j * Z j k o) = n2 U * -t o
    rw [H.dq' (fun j l => Z j o l) _ (-1) (fun j l a b => by simp [LN.mk, a, an j o l]), hf]; /-> ⊢ -1 * (n2 U * t o) = n2 U * -t o -/ ring)
  --> b : n2 U * (-t o) ^ 2 ≤ n2 fun j k => LN.mk o j * Z j k o
  have c := sum_congr rfl fun j (_ : j ∈ univ) => n2_anti o (Z j) (an j)
  --> c : ∑ j, n2 (Z j) = ∑ j, (n2 (qq o (Z j)) + 2 * ∑ k, Z j k o ^ 2)
  have d : ∑ j, ∑ k, (LN.mk o j*Z j k o - LN.mk o j*(L o * -U j k))^2
      = n2 (fun j k => LN.mk o j*Z j k o) - 2*L o*d2 U (fun j l => Z j o l) + L o^2*n2 U := by
    simp only [n2, d2, mul_sum, ← sum_sub_distrib, ← sum_add_distrib]; congr! 2 with j _ k
    --> j : κ;  a✝¹ : j ∈ univ;  k : κ;  a✝ : k ∈ univ
    --> ⊢ … = (LN.mk o j * Z j k o) ^ 2 - 2 * L o * (U j k * Z j o k) + L o ^ 2 * U j k ^ 2
    rw [an j o k]; unfold LN.mk; split_ifs with e; simp [e, H.u0]; /-> e : ¬j = o  ⊢ (1 * -Z j o k - 1 * (L o * -U j k)) ^ 2 = (1 * -Z j o k) ^ 2 - 2 * L o * (U j k * Z j o k) + L o ^ 2 * U j k ^ 2 -/ ring
  rw [d, hf]
  --> ⊢ … + 2 * θ * ((n2 fun j k => LN.mk o j * Z j k o) - 2 * L o * (n2 U * t o) + L o ^ 2 * n2 U) + … ≤ ∑ x, ∑ x_1, ∑ x_2, Z x x_1 x_2 ^ 2
  have b' := mul_nonneg (sub_nonneg.2 hθ) (sub_nonneg.2 b)
  --> b' : 0 ≤ (1 - θ) * ((n2 fun j k => LN.mk o j * Z j k o) - n2 U * (-t o) ^ 2)
  generalize n2 U = n at *
  --> n : ℝ;  hf : ∀ (k : κ), (d2 U fun j l => Z j k l) = n * t k
  --> a : 2 * n * ∑ k, (LN.mk o k * t k) ^ 2 ≤ ∑ j, n2 fun k l => LN.mk o j * qq o (Z j) k l
  --> b : n * (-t o) ^ 2 ≤ n2 fun j k => LN.mk o j * Z j k o;  d : … = … + L o ^ 2 * n
  --> b' : 0 ≤ (1 - θ) * ((n2 fun j k => LN.mk o j * Z j k o) - n * (-t o) ^ 2)
  --> ⊢ … + 2 * θ * ((n2 fun j k => LN.mk o j * Z j k o) - 2 * L o * (n * t o) + L o ^ 2 * n) + 2 * n * … ≤ ∑ x, ∑ x_1, ∑ x_2, Z x x_1 x_2 ^ 2
  simp only [n2, qq, mul_pow, mk_sq, ← mul_sum, sum_mk, sum_add_distrib, sum_sub_distrib] at a b' c ⊢
  --> a : 2 * n * (∑ i, t i ^ 2 - t o ^ 2) ≤ ∑ x, ∑ x_1, ∑ i, Z x x_1 i ^ 2 - ∑ x, ∑ x_1, Z x x_1 o ^ 2 - (∑ x, ∑ i, Z x o i ^ 2 - ∑ x, Z x o o ^ 2) - (∑ x, ∑ i, Z o x i ^ 2 - ∑ x, Z o x o ^ 2 - (∑ i, Z o o i ^ 2 - Z o o o ^ 2))
  --> b' : 0 ≤ (1 - θ) * (∑ i, ∑ i_1, Z i i_1 o ^ 2 - ∑ i, Z o i o ^ 2 - n * (-t o) ^ 2)
  --> c : ∑ j, ∑ i, ∑ k, Z j i k ^ 2 = ∑ x, ∑ x_1, ∑ i, Z x x_1 i ^ 2 - ∑ x, ∑ x_1, Z x x_1 o ^ 2 - (∑ x, ∑ i, Z x o i ^ 2 - ∑ x, Z x o o ^ 2) + 2 * ∑ i, ∑ k, Z i k o ^ 2
  --> ⊢ 2 * ∑ x, Z o x o ^ 2 + (∑ x, ∑ i, Z o x i ^ 2 - ∑ x, Z o x o ^ 2 - (∑ i, Z o o i ^ 2 - Z o o o ^ 2)) + 2 * θ * (∑ i, ∑ i_1, Z i i_1 o ^ 2 - ∑ x, Z o x o ^ 2 - 2 * L o * (n * t o) + L o ^ 2 * n) + … ≤ ∑ x, ∑ x_1, ∑ x_2, Z x x_1 x_2 ^ 2
  linarith
lemma opp {W : (κ → κ → ℝ) → ℝ} (hW : SOS2 W) :
    W U + n2 U*W F + ∑ j, W (fun i k => LN.mk o j*C i j k o) + ∑ l, W (fun i k => LN.mk o l*C i o k l)
      ≤ ∑ j, ∑ l, W fun i k => C i j k l := by
  apply hW.ind (P := fun W => W U + n2 U*W F + ∑ j, W (fun i k => LN.mk o j*C i j k o) + ∑ l, W (fun i k => LN.mk o l*C i o k l)
      ≤ ∑ j, ∑ l, W fun i k => C i j k l)
  --> ⊢ (((fun x => 0) U + n2 U * (fun x => 0) F + ∑ j, (fun x => 0) fun i k => LN.mk o j * C i j k o) + ∑ l, (fun x => 0) fun i k => LN.mk o l * C i o k l) ≤ ∑ j, ∑ l, (fun x => 0) fun i k => C i j k l
  · simp
  · intro A B a b; simp only [sum_add_distrib]; linarith
  --> ⊢ ∀ (L : κ → κ → ℝ), (((fun x => d2 L x ^ 2) U + n2 U * (fun x => d2 L x ^ 2) F + ∑ j, (fun x => d2 L x ^ 2) fun i k => LN.mk o j * C i j k o) + ∑ l, (fun x => d2 L x ^ 2) fun i k => LN.mk o l * C i o k l) ≤ ∑ j, ∑ l, (fun x => d2 L x ^ 2) fun i k => C i j k l
  intro L
  --> L : κ → κ → ℝ
  have b := tan2 U (qq o fun j l => d2 L fun i k => C i j k l) (d2 L F) (by
    --> ⊢ d2 U (qq o fun j l => d2 L fun i k => C i j k l) = n2 U * d2 L F
    rw [H.dq, d2.eq_1 L F]; simp only [mul_sum, mul_left_comm (n2 U), ← H.f]
    --> ⊢ (d2 U fun j l => d2 L fun i k => C i j k l) = ∑ x, ∑ x_1, L x x_1 * d2 U fun j l => C x j x_1 l
    simp only [d2, mul_sum]; rw [flip4]; congr! 4; /-> a✝³ : x✝³ ∈ univ;  a✝² : x✝² ∈ univ;  a✝¹ : x✝¹ ∈ univ;  a✝ : x✝ ∈ univ  ⊢ U x✝¹ x✝ * (L x✝³ x✝² * C x✝³ x✝¹ x✝² x✝) = L x✝³ x✝² * (U x✝¹ x✝ * C x✝³ x✝¹ x✝² x✝) -/ ring)
  --> b : n2 U * d2 L F ^ 2 ≤ n2 (qq o fun j l => d2 L fun i k => C i j k l)
  rw [n2_qq] at b
  --> b : n2 U * d2 L F ^ 2 ≤ (n2 …) - ∑ k, (d2 L fun i k_1 => C i o k_1 k) ^ 2 - ∑ i, (d2 L fun i_1 k => C i_1 i k o) ^ 2 + (d2 L fun i k => C i o k o) ^ 2
  generalize n2 U = n at *
  --> n : ℝ;  b : n * d2 L F ^ 2 ≤ …
  --> ⊢ (((fun x => d2 L x ^ 2) U + n * (fun x => d2 L x ^ 2) F + …) + …) ≤ …
  simp only [n2, d2, mul_left_comm (L _ _) (LN.mk o _), ← mul_sum, mul_pow, mk_sq, sum_mk, H.u] at b ⊢
  --> b : n * (∑ i, ∑ k, L i k * F i k) ^ 2 ≤ ∑ x, ∑ x_1, (∑ x_2, ∑ x_3, L x_2 x_3 * C x_2 x x_3 x_1) ^ 2 - ∑ x, (∑ x_1, ∑ x_2, L x_1 x_2 * C x_1 o x_2 x) ^ 2 - ∑ x, (∑ x_1, ∑ x_2, L x_1 x_2 * C x_1 x x_2 o) ^ 2 + (∑ x, ∑ x_1, L x x_1 * U x x_1) ^ 2
  --> ⊢ (∑ i, ∑ k, L i k * U i k) ^ 2 + n * (∑ i, ∑ k, L i k * F i k) ^ 2 + (∑ i, (∑ i_1, ∑ i_2, L i_1 i_2 * C i_1 i i_2 o) ^ 2 - (∑ x, ∑ x_1, L x x_1 * U x x_1) ^ 2) + (∑ i, (∑ i_1, ∑ i_2, L i_1 i_2 * C i_1 o i_2 i) ^ 2 - (∑ x, ∑ x_1, L x x_1 * U x x_1) ^ 2) ≤ ∑ x, ∑ x_1, (∑ x_2, ∑ x_3, L x_2 x_3 * C x_2 x x_3 x_1) ^ 2
  linarith
lemma same {W : (κ → κ → ℝ) → ℝ} (hW : SOS2 W) :
    2*∑ k, W (fun i j => C i j k o) ≤ ∑ k, ∑ l, W fun i j => C i j k l := by
  apply hW.ind (P := fun W => 2*∑ k, W (fun i j => C i j k o) ≤ ∑ k, ∑ l, W fun i j => C i j k l)
  --> ⊢ (2 * ∑ k, (fun x => 0) fun i j => C i j k o) ≤ ∑ k, ∑ l, (fun x => 0) fun i j => C i j k l
  · simp
  --> ⊢ ∀ (A B : (κ → κ → ℝ) → ℝ), ((2 * ∑ k, A fun i j => C i j k o) ≤ ∑ k, ∑ l, A fun i j => C i j k l) → ((2 * ∑ k, B fun i j => C i j k o) ≤ ∑ k, ∑ l, B fun i j => C i j k l) → (2 * ∑ k, (fun x => A x + B x) fun i j => C i j k o) ≤ ∑ k, ∑ l, (fun x => A x + B x) fun i j => C i j k l
  · intro A B a b; simp only [sum_add_distrib]; /-> A B : (κ → κ → ℝ) → ℝ;  a : (2 * ∑ k, A fun i j => C i j k o) ≤ ∑ k, ∑ l, A fun i j => C i j k l;  b : (2 * ∑ k, B fun i j => C i j k o) ≤ ∑ k, ∑ l, B fun i j => C i j k l  ⊢ 2 * ((∑ x, A fun i j => C i j x o) + ∑ x, B fun i j => C i j x o) ≤ (∑ x, ∑ x_1, A fun i j => C i j x x_1) + ∑ x, ∑ x_1, B fun i j => C i j x x_1 -/ linarith
  --> ⊢ ∀ (L : κ → κ → ℝ), (2 * ∑ k, (fun x => d2 L x ^ 2) fun i j => C i j k o) ≤ ∑ k, ∑ l, (fun x => d2 L x ^ 2) fun i j => C i j k l
  intro L
  --> L : κ → κ → ℝ
  have := n2_anti o (fun k l => d2 L fun i j => C i j k l) fun k l => by simp [d2, H.b _ _ k l]
  --> this : (n2 fun k l => d2 L fun i j => C i j k l) = n2 (qq o fun k l => d2 L fun i j => C i j k l) + 2 * ∑ k, (d2 L fun i j => C i j k o) ^ 2
  exact le_trans (le_add_of_nonneg_left (n2_nn _)) this.ge
end Setup
def XX (o : κ) (C : κ → κ → κ → κ → ℝ) := ∑ k, n2 (qq o fun i j => C i j k o)
def KK (Q : (κ → ℝ) → ℝ) (f : κ → κ → ℝ) := ∑ k, Q (fun i => f i k) + ∑ i, Q (fun k => f i k)
lemma Setup.xx (H : Setup o C U F) : ∑ i, ∑ j, ∑ k, C i j k o^2 = XX o C + 2*n2 U := by
  have := sum_congr rfl fun k (_ : k ∈ univ) => n2_anti o (fun i j => C i j k o) fun _ _ => H.a ..
  --> this : (∑ k, n2 fun i j => C i j k o) = ∑ k, (n2 (qq o fun i j => C i j k o) + 2 * ∑ k_1, C k_1 o k o ^ 2)
  simp only [sum_add_distrib, ← mul_sum, H.u] at this
  --> this : (∑ k, n2 fun i j => C i j k o) = ∑ x, n2 (qq o fun i j => C i j x o) + 2 * ∑ i, ∑ x, U x i ^ 2
  rw [rot3, ← n2_tr U]; /-> ⊢ ∑ c, ∑ a, ∑ b, C a b c o ^ 2 = XX o C + 2 * n2 fun i k => U k i -/ exact this
lemma Setup.xl (H : Setup o C U F) : 2*n2 U*(∑ i, F i o^2 - 1) ≤ XX o C := by
  have := anti3 (fun k j => U j k) (fun k => qq o fun i j => C i j k o) (fun i => -LN.mk o i*F i o)
    (fun k i j => by simp only [qq, H.a i j]; ring) fun i => by
      --> i : κ
      --> ⊢ (d2 (fun k j => U j k) fun j l => qq o (fun i j_1 => C i j_1 j o) i l) = (n2 fun k j => U j k) * (-LN.mk o i * F i o)
      rw [H.flip.dq' (fun k j => C i j o k) _ (-LN.mk o i) (fun k j a b => by simp [qq, LN.mk, b, H.b i j o k]), H.flip.f]; /-> ⊢ -LN.mk o i * ((n2 fun i k => U k i) * F i o) = (n2 fun k j => U j k) * (-LN.mk o i * F i o) -/ ring
  --> this : (2 * n2 fun k j => U j k) * ∑ k, (-LN.mk o k * F k o) ^ 2 ≤ ∑ j, n2 (qq o fun i j_1 => C i j_1 j o)
  rw [n2_tr U] at this
  --> this : 2 * n2 U * ∑ k, (-LN.mk o k * F k o) ^ 2 ≤ ∑ j, n2 (qq o fun i j_1 => C i j_1 j o)
  simpa only [mul_pow, neg_sq, mk_sq, sum_mk, H.one, one_pow, XX] using this
lemma Setup.nn (H : Setup o C U F) : ∑ i, ∑ j, ∑ k, ∑ l, C i j k l^2 =
    ∑ i, ∑ j, n2 (fun k l => LN.mk o i*(LN.mk o j*qq o (C i j) k l)) + 2*XX o C + 2*XX o (fun i j k l => C k l i j) + 4*n2 U := by
  have a (i j) := n2_anti o (C i j) (H.b i j)
  --> a : ∀ (i j : κ), n2 (C i j) = n2 (qq o (C i j)) + 2 * ∑ k, C i j k o ^ 2
  have b (k l) := n2_anti o (fun i j => qq o (C i j) k l) fun i j => by simp only [qq, H.a i j]; /-> k l i j : κ  ⊢ LN.mk o k * (LN.mk o l * -C i j k l) = -(LN.mk o k * (LN.mk o l * C i j k l)) -/ ring
  --> b : ∀ (k l : κ), (n2 fun i j => qq o (C i j) k l) = n2 (qq o fun i j => qq o (C i j) k l) + 2 * ∑ k_1, qq o (C k_1 o) k l ^ 2
  have c := sum_congr rfl fun k (_ : k ∈ univ) => sum_congr rfl fun l (_ : l ∈ univ) => b k l
  --> c : (∑ k, ∑ l, n2 fun i j => qq o (C i j) k l) = ∑ k, ∑ l, (n2 (qq o fun i j => qq o (C i j) k l) + 2 * ∑ k_1, qq o (C k_1 o) k l ^ 2)
  have d := H.xx
  --> d : ∑ i, ∑ j, ∑ k, C i j k o ^ 2 = XX o C + 2 * n2 U
  simp only [n2] at a c
  --> a : ∀ (i j : κ), ∑ i_1, ∑ k, C i j i_1 k ^ 2 = ∑ i_1, ∑ k, qq o (C i j) i_1 k ^ 2 + 2 * ∑ k, C i j k o ^ 2
  --> c : ∑ x, ∑ l, ∑ x_1, ∑ x_2, qq o (C x_1 x_2) x l ^ 2 = ∑ k, ∑ l, (∑ i, ∑ k_1, qq o (fun i j => qq o (C i j) k l) i k_1 ^ 2 + 2 * ∑ k_1, qq o (C k_1 o) k l ^ 2)
  simp only [a, sum_add_distrib, ← mul_sum] at c ⊢
  --> c : … = ∑ x, ∑ x_1, ∑ i, ∑ k, qq o (fun i j => qq o (C i j) x x_1) i k ^ 2 + 2 * ∑ i, ∑ i_1, ∑ k, qq o (C k o) i i_1 ^ 2
  --> ⊢ ∑ x, ∑ x_1, ∑ i, ∑ k, qq o (C x x_1) i k ^ 2 + 2 * ∑ i, ∑ i_1, ∑ k, C i i_1 k o ^ 2 = …
  rw [flip4, c, d, flip4, rot3 (fun k l i => qq o (C i o) k l^2)]
  --> ⊢ ∑ c, ∑ d, ∑ a, ∑ b, qq o (fun i j => qq o (C i j) a b) c d ^ 2 + 2 * ∑ c, ∑ a, ∑ b, qq o (C c o) a b ^ 2 + 2 * (XX o C + 2 * n2 U) = …
  simp only [XX, n2, qq]; ring
lemma Setup.cv (H : Setup o C U F) {Q Mo Ms : (κ → ℝ) → ℝ} {W : (κ → κ → ℝ) → ℝ} (hQ : SOS Q) {θ δ δ' : ℝ}
    (ho : ∀ f : κ → κ → ℝ, (∀ i, f i o = 0) → Mo (fun k => -f o k) ≤ W f + 1/2*KK Q (qq o f) + δ*n2 (qq o f))
    (hs : ∀ f : κ → κ → ℝ, (∀ i k, f k i = -f i k) → 2*Ms (fun k => -f o k) ≤ W f + θ*KK Q (qq o f) + δ'*n2 (qq o f)) :
    ∑ j, Mo (fun k => U j k) + ∑ k, Ms (fun j => U j k) ≤ ∑ j, W (fun i k => LN.mk o j*C i j k o) + (∑ k, W (fun i j => C i j k o))/2
      + (1/2+θ)*∑ j, ∑ k, Q (fun i => LN.mk o i*(LN.mk o j*C i j k o))
      + 1/2*∑ i, ∑ j, Q (fun k => LN.mk o i*(LN.mk o j*C i j k o)) + (δ+δ'/2)*XX o C := by
  have a := sum_le_sum fun j (_ : j ∈ univ) => ho (fun i k => LN.mk o j*C i j k o) (by simp [H.b0])
  --> a : (∑ i, Mo fun k => -(LN.mk o i * C o i k o)) ≤ ∑ i, ((W fun i_1 k => LN.mk o i * C i_1 i k o) + 1 / 2 * KK Q (qq o fun i_1 k => LN.mk o i * C i_1 i k o) + δ * n2 (qq o fun i_1 k => LN.mk o i * C i_1 i k o))
  have b := sum_le_sum fun k (_ : k ∈ univ) => hs (fun i j => C i j k o) fun _ _ => H.a ..
  --> b : (∑ i, 2 * Ms fun k => -C o k i o) ≤ ∑ i, ((W fun i_1 j => C i_1 j i o) + θ * KK Q (qq o fun i_1 j => C i_1 j i o) + δ' * n2 (qq o fun i_1 j => C i_1 j i o))
  have e1 (j k) : LN.mk o j*U j k = U j k := mk_of o (g := fun j => U j k) (H.u0 k) j
  have e2 (i j k) : LN.mk o k*(LN.mk o j*C i j k o) = LN.mk o j*C i j k o := mk_of o (g := fun k => LN.mk o j*C i j k o) (by simp [H.b0]) k
  have e3 (i k) : Q (fun j => LN.mk o i*(LN.mk o j*C i j k o)) = Q (fun j => LN.mk o j*(LN.mk o i*C j i k o)) :=
    hQ.neg fun j => by rw [H.a i j]; /-> i k j : κ  ⊢ LN.mk o i * (LN.mk o j * C i j k o) = -(LN.mk o j * (LN.mk o i * -C i j k o)) -/ ring
  simp only [H.u', mul_neg, neg_neg, e1, KK, XX, n2, qq, e2, e3, sum_add_distrib, ← mul_sum] at a b ⊢
  --> a : (∑ x, Mo fun k => U x k) ≤ (∑ x, W fun i k => LN.mk o x * C i x k o) + 1 / 2 * ((∑ x, ∑ x_1, Q fun i => LN.mk o i * (LN.mk o x * C i x x_1 o)) + ∑ x, ∑ x_1, Q fun k => LN.mk o x_1 * (LN.mk o x * C x_1 x k o)) + δ * ∑ i, ∑ x, ∑ x_1, (LN.mk o x * (LN.mk o i * C x i x_1 o)) ^ 2
  --> b : (2 * ∑ i, Ms fun k => U k i) ≤ (∑ x, W fun i j => C i j x o) + θ * ((∑ x, ∑ k, Q fun i => LN.mk o i * (LN.mk o k * C i k x o)) + ∑ x, ∑ k, Q fun i => LN.mk o i * (LN.mk o k * C i k x o)) + δ' * ∑ i, ∑ i_1, ∑ k, (LN.mk o i_1 * (LN.mk o k * C i_1 k i o)) ^ 2
  --> ⊢ … ≤ … + (δ + δ' / 2) * ∑ k, ∑ i, ∑ k_1, (LN.mk o i * (LN.mk o k_1 * C i k_1 k o)) ^ 2
  rw [sum_comm (f := fun k j => Q fun i => LN.mk o i*(LN.mk o j*C i j k o))] at b
  --> b : (2 * ∑ i, Ms fun k => U k i) ≤ (∑ x, W fun i j => C i j x o) + θ * ((∑ y, ∑ x, Q fun i => LN.mk o i * (LN.mk o y * C i y x o)) + ∑ y, ∑ x, Q fun i => LN.mk o i * (LN.mk o y * C i y x o)) + …
  rw [sum_comm (f := fun j i => Q fun k => LN.mk o i*(LN.mk o j*C i j k o)),
    sum_comm (f := fun j i => ∑ k, (LN.mk o i*(LN.mk o j*C i j k o))^2), rot3 (fun i j k => (LN.mk o i*(LN.mk o j*C i j k o))^2)] at a
  --> a : (∑ x, Mo fun k => U x k) ≤ … + 1 / 2 * (… + ∑ y, ∑ x, Q fun k => LN.mk o y * (LN.mk o x * C y x k o)) + δ * ∑ c, ∑ a, ∑ b, (LN.mk o a * (LN.mk o b * C a b c o)) ^ 2
  linarith
def EE (h : (κ → ℝ) → ℝ) (W : (κ → κ → ℝ) → ℝ) (C : κ → κ → κ → κ → ℝ) :=
  2*∑ j, ∑ k, ∑ l, h (fun i => C i j k l) + 2*∑ j, ∑ k, ∑ l, h (fun i => C k l i j)
  + 4*∑ j, ∑ l, W (fun i k => C i j k l) + ∑ k, ∑ l, W (fun i j => C i j k l) + ∑ k, ∑ l, W (fun i j => C k l i j)
lemma Setup.hk (H : Setup o C U F) {h Q : (κ → ℝ) → ℝ} {μ la : ℝ} (e : ∀ x, h x = Q x + μ*∑ i, x i^2 - la*x o^2) :
    ∑ j, ∑ k, ∑ l, h (fun i => C i j k l) = ∑ j, ∑ k, ∑ l, Q (fun i => C i j k l) + μ*∑ i, ∑ j, ∑ k, ∑ l, C i j k l^2
      - la*(XX o (fun i j k l => C k l i j) + 2*n2 U) := by
  simp only [e, sum_add_distrib, sum_sub_distrib, ← mul_sum]
  --> ⊢ (∑ x, ∑ x_1, ∑ x_2, Q fun i => C i x x_1 x_2) + μ * ∑ i, ∑ i_1, ∑ i_2, ∑ i_3, C i_3 i i_1 i_2 ^ 2 - la * ∑ i, ∑ i_1, ∑ i_2, C o i i_1 i_2 ^ 2 = …
  rw [← n2_tr U, ← H.flip.xx]; congr 2
  --> ⊢ μ * ∑ i, ∑ i_1, ∑ i_2, ∑ i_3, C i_3 i i_1 i_2 ^ 2 = μ * ∑ i, ∑ j, ∑ k, ∑ l, C i j k l ^ 2
  · congr 1; /-> ⊢ ∑ i, ∑ i_1, ∑ i_2, ∑ i_3, C i_3 i i_1 i_2 ^ 2 = ∑ i, ∑ j, ∑ k, ∑ l, C i j k l ^ 2 -/ exact (sum_congr rfl fun _ _ => rot3 _).trans sum_comm
  --> ⊢ ∑ i, ∑ i_1, ∑ i_2, C o i i_1 i_2 ^ 2 = ∑ i, ∑ j, ∑ k, C k o i j ^ 2
  · symm; rw [rot3]; congr! 3 with j _ k _ l; /-> j : κ;  a✝² : j ∈ univ;  k : κ;  a✝¹ : k ∈ univ;  l : κ;  a✝ : l ∈ univ  ⊢ C j o k l ^ 2 = C o j k l ^ 2 -/ rw [H.a, neg_sq]
theorem algebra (o : κ) (C : κ → κ → κ → κ → ℝ) (ha : ∀ i j k l, C j i k l = -C i j k l) (hb : ∀ i j k l, C i j l k = -C i j k l)
    {h Q Mo Ms : (κ → ℝ) → ℝ} {W : (κ → κ → ℝ) → ℝ} (hQ : SOS Q) (hW : SOS2 W) (hT : ∀ f : κ → κ → ℝ, W (fun i k => f k i) = W f)
    (v : κ → ℝ) (hv : ∑ i, v i^2 ≤ 1) (μ la θ δ δ' D1 D2 e τ E : ℝ) (hh : ∀ x, h x = Q x + μ*∑ i, x i^2 - la*x o^2)
    (ho : ∀ f : κ → κ → ℝ, (∀ i, f i o = 0) → Mo (fun k => -f o k) ≤ W f + 1/2*KK Q (qq o f) + δ*n2 (qq o f))
    (hs : ∀ f : κ → κ → ℝ, (∀ i k, f k i = -f i k) → 2*Ms (fun k => -f o k) ≤ W f + θ*KK Q (qq o f) + δ'*n2 (qq o f))
    (hc : ∀ F : κ → κ → ℝ, F o o = 1 → ∀ c, c = KK Q F + W F - (1/2+θ)*(Q (fun i => mk o i*F i o) + Q (fun i => mk o i*F o i))
       + D1*(∑ i, F i o^2 + ∑ i, F o i^2 - 2) - e → 0 ≤ c + D2*n2 (qq o F) ∧ 0 ≤ c + τ/4 + D2/2*n2 (qq o F))
    (hval : ∀ U : κ → κ → ℝ, (∀ i, U o i = 0) → (∀ i, U i o = 0) →
      0 ≤ KK Q U + W U + KK Mo U + KK Ms U - τ*(n2 U - vv v U^2) + (e+4*μ-E-2*la)*n2 U)
    (hp : 1/2+θ ≤ 1 ∧ 0 ≤ D1 ∧ 0 ≤ D2 ∧ 0 ≤ τ ∧ D2 ≤ 4*μ-E ∧ D1+2*δ+δ' ≤ 4*μ-E-la) :
    E*∑ i, ∑ j, ∑ k, ∑ l, C i j k l^2 ≤ EE h W C := by
  obtain ⟨p1, p2, p3, p4, p5, p6⟩ := hp
  --> p1 : 1 / 2 + θ ≤ 1;  p2 : 0 ≤ D1;  p3 : 0 ≤ D2;  p4 : 0 ≤ τ;  p5 : D2 ≤ 4 * μ - E
  --> p6 : D1 + 2 * δ + δ' ≤ 4 * μ - E - la
  obtain ⟨U, F, H⟩ : ∃ U F, Setup o C U F := by
    let U := fun i k => C i o k o
    by_cases z : n2 U = 0
    --> z : n2 U = 0
    · exact ⟨U, fun _ _ => 1, ha, hb, fun _ _ => rfl, fun i k => by simpa [z] using cs2 U fun j l => C i j k l, rfl⟩
    --> z : ¬n2 U = 0
    · refine ⟨U, fun i k => d2 U (fun j l => C i j k l)/n2 U, ha, hb, fun _ _ => rfl, fun i k => by field_simp, ?_⟩
      --> ⊢ (d2 U fun j l => C o j o l) / n2 U = 1
      rw [div_eq_one_iff_eq z]; simp only [d2, n2, U]; congr! 2 with j _ l; rw [ha j o, hb j o l o]; /-> j : κ;  a✝¹ : j ∈ univ;  l : κ;  a✝ : l ∈ univ  ⊢ C j o l o * - -C j o l o = C j o l o ^ 2 -/ ring
  have G := H.flip
  --> G : Setup o (fun i j k l => C k l i j) (fun i k => U k i) fun i k => F k i
  obtain ⟨c1, c2⟩ := hc F H.one _ rfl
  --> c1 : 0 ≤ KK Q F + W F - (1 / 2 + θ) * ((Q fun i => mk o i * F i o) + Q fun i => mk o i * F o i) + D1 * (∑ i, F i o ^ 2 + ∑ i, F o i ^ 2 - 2) - e + D2 * n2 (qq o F)
  --> c2 : 0 ≤ KK Q F + W F - (1 / 2 + θ) * ((Q fun i => mk o i * F i o) + Q fun i => mk o i * F o i) + D1 * (∑ i, F i o ^ 2 + ∑ i, F o i ^ 2 - 2) - e + τ / 4 + D2 / 2 * n2 (qq o F)
  have t := two_case U (qq o F) v hv (fun i j k l => mk o i*(mk o j*qq o (C i j) k l))
    (fun i j k l => by simp only [qq, ha i j]; ring) (fun i j k l => by simp only [qq, hb i j k l]; /-> i j k l : κ  ⊢ mk o i * (mk o j * (mk o l * (mk o k * -C i j k l))) = -(mk o i * (mk o j * (mk o k * (mk o l * C i j k l)))) -/ ring)
    (fun i k => by
      --> i k : κ  ⊢ (d2 U fun j l => mk o i * (mk o j * qq o (C i j) k l)) = n2 U * qq o F i k
      rw [H.dq' (fun j l => C i j k l) _ (mk o i*mk o k) (fun j l a b => by
        --> j l : κ;  a : j ≠ o;  b : l ≠ o  ⊢ mk o i * (mk o j * qq o (C i j) k l) = mk o i * mk o k * C i j k l
        simp only [qq, show mk o j = 1 from if_neg a, show mk o l = 1 from if_neg b]; ring), H.f, qq]; ring) p3 p4 c1 c2
  --> t : 0 ≤ n2 U * (KK Q F + W F - (1 / 2 + θ) * ((Q fun i => mk o i * F i o) + Q fun i => mk o i * F o i) + D1 * (∑ i, F i o ^ 2 + ∑ i, F o i ^ 2 - 2) - e) + τ * (n2 U - vv v U ^ 2) + (D2 * ∑ i, ∑ j, n2 fun k l => mk o i * (mk o j * qq o (C i j) k l)) / 4
  have k1 := H.kin hQ p1; have k2 := G.kin hQ p1
  --> k1 : (((2 * ∑ k, Q fun i => U i k) + ∑ k, ∑ l, Q fun i => mk o k * (mk o l * C i o k l)) + 2 * (1 / 2 + θ) * ∑ j, ∑ k, Q fun i => mk o i * (mk o j * C i j k o)) + 2 * n2 U * ((∑ k, Q fun i => F i k) - (1 / 2 + θ) * Q fun i => mk o i * F i o) ≤ ∑ j, ∑ k, ∑ l, Q fun i => C i j k l
  --> k2 : (((2 * ∑ k, Q fun i => U k i) + ∑ k, ∑ l, Q fun i => mk o k * (mk o l * C k l i o)) + 2 * (1 / 2 + θ) * ∑ j, ∑ k, Q fun i => mk o i * (mk o j * C k o i j)) + (2 * n2 fun i k => U k i) * ((∑ k, Q fun i => F k i) - (1 / 2 + θ) * Q fun i => mk o i * F o i) ≤ ∑ j, ∑ k, ∑ l, Q fun i => C k l i j
  have v1 := H.cv hQ ho hs; have v2 := G.cv hQ ho hs
  --> v1 : ((∑ j, Mo fun k => U j k) + ∑ k, Ms fun j => U j k) ≤ (((∑ j, W fun i k => mk o j * C i j k o) + (∑ k, W fun i j => C i j k o) / 2 + (1 / 2 + θ) * ∑ j, ∑ k, Q fun i => mk o i * (mk o j * C i j k o)) + 1 / 2 * ∑ i, ∑ j, Q fun k => mk o i * (mk o j * C i j k o)) + (δ + δ' / 2) * XX o C
  --> v2 : ((∑ j, Mo fun k => U k j) + ∑ k, Ms fun j => U k j) ≤ (((∑ j, W fun i k => mk o j * C k o i j) + (∑ k, W fun i j => C k o i j) / 2 + (1 / 2 + θ) * ∑ j, ∑ k, Q fun i => mk o i * (mk o j * C k o i j)) + 1 / 2 * ∑ i, ∑ j, Q fun k => mk o i * (mk o j * C k o i j)) + (δ + δ' / 2) * XX o fun i j k l => C k l i j
  have x1 := mul_le_mul_of_nonneg_left H.xl p2; have x2 := mul_le_mul_of_nonneg_left G.xl p2
  --> x1 : D1 * (2 * n2 U * (∑ i, F i o ^ 2 - 1)) ≤ D1 * XX o C
  --> x2 : D1 * ((2 * n2 fun i k => U k i) * (∑ i, F o i ^ 2 - 1)) ≤ D1 * XX o fun i j k l => C k l i j
  have xn (C : κ → κ → κ → κ → ℝ) := mul_le_mul_of_nonneg_right p6 (show 0 ≤ XX o C from sum_nonneg fun _ _ => n2_nn _)
  --> xn : ∀ (C : κ → κ → κ → κ → ℝ), (D1 + 2 * δ + δ') * XX o C ≤ (4 * μ - E - la) * XX o C
  have yn := mul_le_mul_of_nonneg_right p5 (show 0 ≤ ∑ i, ∑ j, n2 (fun k l => mk o i*(mk o j*qq o (C i j) k l)) from
    sum_nonneg fun _ _ => sum_nonneg fun _ _ => n2_nn _)
  --> yn : (D2 * ∑ i, ∑ j, n2 fun k l => mk o i * (mk o j * qq o (C i j) k l)) ≤ (4 * μ - E) * ∑ i, ∑ j, n2 fun k l => mk o i * (mk o j * qq o (C i j) k l)
  have vl := hval U H.u0 H.u1
  --> vl : 0 ≤ KK Q U + W U + KK Mo U + KK Ms U - τ * (n2 U - vv v U ^ 2) + (e + 4 * μ - E - 2 * la) * n2 U
  have tr := sum_congr rfl fun l (_ : l ∈ univ) => hT fun i k => mk o l*C i o k l
  --> tr : (∑ l, W fun i k => mk o l * C k o i l) = ∑ l, W fun i k => mk o l * C i o k l
  rw [EE, H.hk hh, G.hk hh, flip4 (fun i j k l => C k l i j^2), H.nn]
  rw [n2_tr U] at k2 x2 ⊢
  --> k2 : … + 2 * n2 U * … ≤ ∑ j, ∑ k, ∑ l, Q fun i => C k l i j
  --> x2 : D1 * (2 * n2 U * (∑ i, F o i ^ 2 - 1)) ≤ D1 * XX o fun i j k l => C k l i j  ⊢ (long)
  unfold KK at vl t
  --> t : 0 ≤ n2 U * (((∑ k, Q fun i => F i k) + ∑ i, Q fun k => F i k) + W F - … + … - e) + τ * (n2 U - vv v U ^ 2) + …
  --> vl : 0 ≤ ((∑ k, Q fun i => U i k) + ∑ i, Q fun k => U i k) + W U + ((∑ k, Mo fun i => U i k) + ∑ i, Mo fun k => U i k) + ((∑ k, Ms fun i => U i k) + ∑ i, Ms fun k => U i k) - τ * (n2 U - vv v U ^ 2) + (e + 4 * μ - E - 2 * la) * n2 U
  --> ⊢ (long)
  linarith [H.opp hW, H.same hW, G.same hW, xn C, xn fun i j k l => C k l i j]
end LN
end
end

-- Module Ten
section
noncomputable section
namespace LN
open Finset QM
lemma nuc (x : Config 4) : (molecule 4 2 nuclei).potential x = 10 + ∑ i, (-7*iv RN (x i) + -3*iv RL (x i)) +
    (1/‖x 0-x 1‖+1/‖x 0-x 2‖+1/‖x 0-x 3‖+1/‖x 1-x 2‖+1/‖x 1-x 3‖+1/‖x 2-x 3‖) := by
  have n : ‖RN-RL‖ = 2.1 := by
    rw [← sq_eq_sq₀ (norm_nonneg _) (by norm_num), EuclideanSpace.real_norm_sq_eq]; simp [Fin.sum_univ_three, RN, RL]; /-> ⊢ (-0.63 - 1.47) ^ 2 = 2.1 ^ 2 -/ norm_num
  rw [show nuclei = [(7,RN),(3,RL)] from rfl]
  --> ⊢ (molecule 4 2 [(7, RN), (3, RL)]).potential x = …
  simp [molecule, coulomb, nuclearRepulsion, n, Fin.sum_univ_four, iv, show Iio (0:Fin 4) = ∅ by decide, show Iio (1:Fin 4) = {0} by decide,
    show Iio (2:Fin 4) = {0,1} by decide, show Iio (3:Fin 4) = {0,1,2} by decide, norm_sub_rev (x _) (x 0), norm_sub_rev (x 2) (x 1), norm_sub_rev (x 3) (x _)]
  ring
def W4 (a b c d : F1) := V WW (ten a b) (ten c d)
def PR (u : Fin 4 → F1) (x : Config 4) := ∏ i, u i (x i)
lemma P4_eq (a b c d) : P4 a b c d = PR ![a,b,c,d] := by ext; /-> x✝ : Config 4  ⊢ P4 a b c d x✝ = PR ![a, b, c, d] x✝ -/ simp [P4, PR, Fin.prod_univ_four]
lemma S_PR (u v) : S (PR u) (PR v) = ∏ i, S (u i) (v i) := by
  simp only [S, PR, ← prod_mul_distrib]; /-> ⊢ ∫ (x : Config 4), ∏ x_1, u x_1 (x x_1) * v x_1 (x x_1) = ∏ i, ∫ (x : Space), u i x * v i x -/ exact integral_fintype_prod_volume_eq_prod fun i y => u i y*v i y
lemma form_PR (u v : Fin 4 → F1) (hu : ∀ i, D (u i)) (hv : ∀ i, D (v i)) :
    let s := fun i => S (u i) (v i); let h := fun i => h1 7 3 0 (u i) (v i); let w := fun i j => W4 (u i) (u j) (v i) (v j)
    form (molecule 4 2 nuclei) (PR u) (PR v) = 10*S (PR u) (PR v) + h 0*s 1*s 2*s 3 + h 1*s 0*s 2*s 3 + h 2*s 0*s 1*s 3 + h 3*s 0*s 1*s 2
      + w 0 1*s 2*s 3 + w 0 2*s 1*s 3 + w 0 3*s 1*s 2 + w 1 2*s 0*s 3 + w 1 3*s 0*s 2 + w 2 3*s 0*s 1 := by
  intro s h w
  --> s h : Fin 4 → ℝ;  w : Fin 4 → Fin 4 → ℝ
  --> ⊢ form (molecule 4 2 nuclei) (PR u) (PR v) = 10 * S (PR u) (PR v) + h 0 * s 1 * s 2 * s 3 + h 1 * s 0 * s 2 * s 3 + h 2 * s 0 * s 1 * s 3 + h 3 * s 0 * s 1 * s 2 + w 0 1 * s 2 * s 3 + w 0 2 * s 1 * s 3 + w 0 3 * s 1 * s 2 + w 1 2 * s 0 * s 3 + w 1 3 * s 0 * s 2 + w 2 3 * s 0 * s 1
  have tu : Trial (PR u) := Trial.prod fun i => (hu i).1
  have tv : Trial (PR v) := Trial.prod fun i => (hv i).1
  have a (i k) : ∫ x, pd (unitOf i k) (PR u) x*pd (unitOf i k) (PR v) x = S (pd (unit k) (u i)) (pd (unit k) (v i))*∏ m ∈ univ.erase i, s m := by
    simp only [s, S]; rw [← Slater.integral_replace]; apply integral_congr_ae
    --> ⊢ (fun a => pd (unitOf i k) (PR u) a * pd (unitOf i k) (PR v) a) =ᵐ[volume] fun a => pd (unit k) (u i) (a i) * pd (unit k) (v i) (a i) * ∏ m ∈ univ.erase i, u m (a m) * v m (a m)
    filter_upwards [Slater.pd_product (fun i => (hu i).1) i k, Slater.pd_product (fun i => (hv i).1) i k] with x p q
    --> x : Config 4
    --> p : pd (unitOf i k) (fun x => ∏ m, u m (x m)) x = pd (unit k) (u i) (x i) * ∏ m ∈ univ.erase i, u m (x m)
    --> q : pd (unitOf i k) (fun x => ∏ m, v m (x m)) x = pd (unit k) (v i) (x i) * ∏ m ∈ univ.erase i, v m (x m)
    --> ⊢ pd (unitOf i k) (PR u) x * pd (unitOf i k) (PR v) x = pd (unit k) (u i) (x i) * pd (unit k) (v i) (x i) * ∏ m ∈ univ.erase i, u m (x m) * v m (x m)
    unfold PR; rw [p, q, prod_mul_distrib]; /-> ⊢ (pd (unit k) (u i) (x i) * ∏ m ∈ univ.erase i, u m (x m)) * (pd (unit k) (v i) (x i) * ∏ m ∈ univ.erase i, v m (x m)) = … * ((∏ x_1 ∈ univ.erase i, u x_1 (x x_1)) * ∏ x_1 ∈ univ.erase i, v x_1 (x x_1)) -/ ring
  have b (i R) : ∫ x, iv R (x i)*(PR u x*PR v x) = V (iv R) (u i) (v i)*∏ m ∈ univ.erase i, s m := by
    simp only [PR, ← prod_mul_distrib]; /-> ⊢ ∫ (x : Config 4), iv R (x i) * ∏ x_1, u x_1 (x x_1) * v x_1 (x x_1) = … -/ exact Slater.integral_one (fun i y => u i y*v i y) i _
  have c (i j) (n : j ≠ i) : ∫ x, 1/‖x i-x j‖*(PR u x*PR v x) = w i j*∏ m ∈ (univ.erase j).erase i, s m := by
    have t : Integrable fun x => 1/‖x i-x j‖*(PR u x*PR v x) := by fun_prop
    simp only [PR, ← prod_mul_distrib] at t ⊢
    --> t : Integrable (fun x => 1 / ‖x i - x j‖ * ∏ x_1, u x_1 (x x_1) * v x_1 (x x_1)) volume
    --> ⊢ ∫ (x : Config 4), 1 / ‖x i - x j‖ * ∏ x_1, u x_1 (x x_1) * v x_1 (x x_1) = …
    rw [Slater.integral_two (fun i y => u i y*v i y) n (fun y z => 1/‖y-z‖) t]; congr 1
    --> ⊢ ∫ (y : Space) (z : Space), u i y * v i y * (u j z * v j z) * (1 / ‖y - z‖) = w i j
    simp only [w, W4, V]
    --> ⊢ … = ∫ (x : Config 2), WW x * (ten (u i) (u j) x * ten (v i) (v j) x)
    rw [(integral_two_particles (wWW.mul_rapid ((rten (hu i).r (hu j).r).mul_slow (rten (hv i).r (hv j).r).slow)).integrable).1]
    --> ⊢ … = ∫ (y : Space) (z : Space), WW ![y, z] * (ten (u i) (u j) ![y, z] * ten (v i) (v j) ![y, z])
    congr! 4; simp [WW, ten]; /-> x✝¹ x✝ : Space  ⊢ u i x✝¹ * v i x✝¹ * (u j x✝ * v j x✝) * ‖x✝¹ - x✝‖⁻¹ = ‖x✝¹ - x✝‖⁻¹ * (u i x✝¹ * u j x✝ * (v i x✝¹ * v j x✝)) -/ ring
  rw [form_eq (Weight.molecule _ _) tu tv]
  --> ⊢ ∑ i, ∑ k, (∫ (x : Config 4), pd (unitOf i k) (PR u) x * pd (unitOf i k) (PR v) x) / (2 * (molecule 4 2 nuclei).mass i) + ∫ (x : Fin 4 → Space), (molecule 4 2 nuclei).potential x * (PR u x * PR v x) = …
  simp only [nuc, a, add_mul, sum_mul, mul_assoc]
  have r : Rapid fun x => PR u x*PR v x := by fun_prop
  rw [S.eq_1 (PR u)]
  simp (disch := fun_prop) only [integral_add, integral_finsetSum, integral_const_mul, b]
  simp (disch := decide) only [c]
  simp only [← filter_ne', prod_filter, Fin.prod_univ_four, Fin.sum_univ_four, Fin.sum_univ_three, molecule, h, h1, T1, ne_eq, Fin.reduceEq, not_true, not_false_eq_true, if_true, if_false]
  ring
lemma sos_of {X α : Type} [Fintype α] [AddCommGroup X] [Module ℝ X] {P : X → Prop} {B} (H : IsForm P B) (p : ∀ f, P f → 0 ≤ B f f)
    {e : α → X} (d : ∀ i, P (e i)) : SOS fun x : α → ℝ => B (∑ i, x i • e i) (∑ i, x i • e i) := by
  have : (Matrix.of fun i j => B (e i) (e j)).PosSemidef := .of_dotProduct_mulVec_nonneg (by ext i j; exact H.symm _ _ (d j) (d i)) fun x => by
    --> x : α → ℝ  ⊢ 0 ≤ star x ⬝ᵥ (Matrix.of fun i j => B (e i) (e j)).mulVec x
    have := p _ (H.1.sum (s := univ) (fun i _ => d i) x)
    --> this : 0 ≤ B (∑ a, x a • e a) (∑ a, x a • e a)
    rw [H.bi _ _ _ _ d d] at this; /-> this : 0 ≤ ∑ i, x i * ∑ j, x j * B (e i) (e j) -/ simpa [dotProduct, Matrix.mulVec, mul_comm] using this
  obtain ⟨m, L, h⟩ := Matrix.posSemidef_iff_eq_sum_vecMulVec.1 this
  --> m : ℕ;  L : Fin m → α → ℝ
  --> h : (Matrix.of fun i j => B (e i) (e j)) = ∑ i, Matrix.vecMulVec (L i) (star (L i))
  have k (i j) : B (e i) (e j) = ∑ r, L r i*L r j := by simpa [Matrix.sum_apply, Matrix.vecMulVec_apply] using congr($h i j)
  refine ⟨m, L, fun x => ?_⟩
  --> x : α → ℝ  ⊢ (fun x => B (∑ i, x i • e i) (∑ i, x i • e i)) x = ∑ r, (∑ i, L r i * x i) ^ 2
  simp only [H.bi _ _ _ _ d d, k, sq, sum_mul_sum]; simp only [mul_sum]; rw [rot3]; congr! 3; /-> x✝² : Fin m;  a✝² : x✝² ∈ univ;  x✝¹ : α;  a✝¹ : x✝¹ ∈ univ;  x✝ : α;  a✝ : x✝ ∈ univ  ⊢ x x✝¹ * (x x✝ * (L x✝² x✝¹ * L x✝² x✝)) = L x✝² x✝¹ * x x✝¹ * (L x✝² x✝ * x x✝) -/ ring
variable {κ : Type} [Fintype κ] [DecidableEq κ] {e : κ → F1}
def t1 (e : κ → F1) (x : κ → ℝ) : F1 := ∑ i, x i • e i
def t2 (e : κ → F1) (f : κ → κ → ℝ) : F2 := ∑ p : κ × κ, f p.1 p.2 • ten (e p.1) (e p.2)
lemma sw_t2 (f : κ → κ → ℝ) : sw (t2 e f) = t2 e fun i k => f k i := by
  simp only [t2, sw_sum, sw_smul, sw_ten, Fintype.sum_prod_type]; /-> ⊢ ∑ x, ∑ i, f x i • ten (e i) (e x) = ∑ x, ∑ x_1, f x_1 x • ten (e x) (e x_1) -/ exact sum_comm
lemma W_sw (f g : F2) : V WW (sw f) (sw g) = V WW f g := by
  rw [← V_sw WW f g]; congr 1; ext x; /-> x : Config 2  ⊢ WW x = sw WW x -/ simp [sw, WW, norm_sub_rev]
lemma W_nn (f : F2) : 0 ≤ V WW f f := V_nn (fun _ => by unfold WW; positivity) f
namespace ON
variable (H : ON e)
include H
lemma d1 (x) : D (t1 e x) := subD.sum (fun i _ => H.d i) _
lemma dp (p : κ × κ) : D (ten (e p.1) (e p.2)) := dten (H.d _) (H.d _)
lemma d2 (x) : D (t2 e x) := subD.sum (fun i _ => H.dp i) _
lemma e1 {q} (F : IsForm D q) (x) : q (t1 e x) (t1 e x) = ∑ i, x i*∑ j, x j*q (e i) (e j) := F.bi _ _ _ _ H.d H.d
lemma e2 {q} (F : IsForm D q) (x) : q (t2 e x) (t2 e x) = ∑ i, ∑ j, x i j*∑ k, ∑ l, x k l*q (ten (e i) (e j)) (ten (e k) (e l)) := by
  rw [t2, F.bi _ _ _ _ H.dp H.dp]; /-> ⊢ ∑ i, x i.1 i.2 * ∑ j, x j.1 j.2 * q (ten (e i.1) (e i.2)) (ten (e j.1) (e j.2)) = … -/ simp only [Fintype.sum_prod_type]
lemma up {q Q} (A : Up q Q) (f) : Q (t2 e f) (t2 e f) = ∑ k, q (t1 e fun i => f i k) (t1 e fun i => f i k) := by
  rw [H.e2 A.2, sum_comm]; /-> ⊢ ∑ y, ∑ x, f x y * ∑ k, ∑ l, f k l * Q (ten (e x) (e y)) (ten (e k) (e l)) = … -/ simp [H.e1 A.1, A.tt (H.d _) (H.d _) (H.d _) (H.d _), H.s]
lemma kk {q Q} (A : Up q Q) (f) : KK (fun x => q (t1 e x) (t1 e x)) f = Q (t2 e f) (t2 e f) + Q (sw (t2 e f)) (sw (t2 e f)) := by
  rw [sw_t2, H.up A, H.up A]; /-> ⊢ KK (fun x => q (t1 e x) (t1 e x)) f = ∑ k, q (t1 e fun i => f i k) (t1 e fun i => f i k) + ∑ k, q (t1 e fun i => f k i) (t1 e fun i => f k i) -/ rfl
lemma s1 (x) : S (t1 e x) (t1 e x) = ∑ i, x i^2 := by simp [H.e1 fS.d, H.s, sq]
lemma s2 (f) : S (t2 e f) (t2 e f) = n2 f := by rw [H.up uS]; simp only [H.s1]; /-> ⊢ ∑ x, ∑ i, f i x ^ 2 = n2 f -/ exact sum_comm
lemma so (o x) : S (e o) (t1 e x) = x o := by rw [t1, fS.d.lr _ _ (H.d o) H.d]; /-> ⊢ ∑ i, x i * S (e o) (e i) = x o -/ simp [H.s]
lemma rd (o f) : red (e o) (t2 e f) = t1 e fun i => f i o := by
  rw [t2, red_sum _ _ (H.d o).r fun p => (H.dp p).r]; /-> ⊢ ∑ i, f i.1 i.2 • red (e o) (ten (e i.1) (e i.2)) = t1 e fun i => f i o -/ simp [red_ten, H.s, Fintype.sum_prod_type, t1]
lemma tv {v : F1} (d : D v) (f) : S (ten v v) (t2 e f) = vv (fun i => S (e i) v) f := by
  rw [t2, fS.d.lr _ _ (dten d d) H.dp, Fintype.sum_prod_type]
  --> ⊢ ∑ x, ∑ y, f (x, y).1 (x, y).2 * S (ten v v) (ten (e (x, y).1) (e (x, y).2)) = vv (fun i => S (e i) v) f
  simp only [vv, S_tt d.r d.r (H.d _).r (H.d _).r, S_comm v, mul_comm]
lemma e4 {B} (F : IsForm Trial B) (C) : B (TF e C) (TF e C) = ∑ i, ∑ j, ∑ k, ∑ l, C i j k l*∑ a, ∑ b, ∑ c, ∑ d, C a b c d*
    B (PR ![e i,e j,e k,e l]) (PR ![e a,e b,e c,e d]) := by
  have t (p : κ × κ × κ × κ) : Trial (PR ![e p.1,e p.2.1,e p.2.2.1,e p.2.2.2]) := Trial.prod fun i => by fin_cases i <;> exact (H.d _).1
  have : TF e C = ∑ p : κ × κ × κ × κ, C p.1 p.2.1 p.2.2.1 p.2.2.2 • PR ![e p.1,e p.2.1,e p.2.2.1,e p.2.2.2] := by
    ext; /-> x✝ : Config 4  ⊢ TF e C x✝ = (∑ p, C p.1 p.2.1 p.2.2.1 p.2.2.2 • PR ![e p.1, e p.2.1, e p.2.2.1, e p.2.2.2]) x✝ -/ simp [TF, Fintype.sum_prod_type, P4_eq]
  rw [this, F.bi _ _ _ _ t t]; /-> ⊢ ∑ i, C i.1 i.2.1 i.2.2.1 i.2.2.2 * ∑ j, C j.1 j.2.1 j.2.2.1 j.2.2.2 * B (PR ![e i.1, e i.2.1, e i.2.2.1, e i.2.2.2]) (PR ![e j.1, e j.2.1, e j.2.2.1, e j.2.2.2]) = … -/ simp only [Fintype.sum_prod_type]
set_option maxHeartbeats 3000000 in
lemma energy (C : κ → κ → κ → κ → ℝ) (ha : ∀ i j k l, C j i k l = -C i j k l) (hb : ∀ i j k l, C i j l k = -C i j k l) :
    S (TF e C) (TF e C) = ∑ i, ∑ j, ∑ k, ∑ l, C i j k l^2 ∧ form (molecule 4 2 nuclei) (TF e C) (TF e C) = 10*S (TF e C) (TF e C) +
      EE (fun x => h1 7 3 0 (t1 e x) (t1 e x)) (fun f => V WW (t2 e f) (t2 e f)) C := by
  have fs : IsForm Trial (S (E := Config 4)) := fS.pull (isL2Form_form (Weight.molecule 2 nuclei)).1.1 id (fun _ h => h.rapid) (by simp)
  constructor
  --> ⊢ S (TF e C) (TF e C) = ∑ i, ∑ j, ∑ k, ∑ l, C i j k l ^ 2
  · rw [H.e4 fs]; /-> ⊢ ∑ i, ∑ j, ∑ k, ∑ l, C i j k l * ∑ a, ∑ b, ∑ c, ∑ d, C a b c d * S (PR ![e i, e j, e k, e l]) (PR ![e a, e b, e c, e d]) = ∑ i, ∑ j, ∑ k, ∑ l, C i j k l ^ 2 -/ simp [S_PR, Fin.prod_univ_four, H.s, sq]
  --> ⊢ form (molecule 4 2 nuclei) (TF e C) (TF e C) = 10 * S (TF e C) (TF e C) + EE (fun x => h1 7 3 0 (t1 e x) (t1 e x)) (fun f => V WW (t2 e f) (t2 e f)) C
  have d (i j k l m) : D (![e i,e j,e k,e l] m) := by fin_cases m <;> exact H.d _
  have f (i j k l a b c g) := form_PR _ _ (d i j k l) (d a b c g)
  rw [H.e4 (isL2Form_form (Weight.molecule 2 nuclei)).1, H.e4 fs]
  --> ⊢ ∑ i, ∑ j, ∑ k, ∑ l, C i j k l * ∑ a, ∑ b, ∑ c, ∑ d, C a b c d * form (molecule 4 2 nuclei) (PR ![e i, e j, e k, e l]) (PR ![e a, e b, e c, e d]) = 10 * ∑ i, ∑ j, ∑ k, ∑ l, C i j k l * ∑ a, ∑ b, ∑ c, ∑ d, C a b c d * S (PR ![e i, e j, e k, e l]) (PR ![e a, e b, e c, e d]) + …
  simp only [f]
  simp only [Matrix.cons_val, H.s, mul_ite, mul_one, mul_zero]
  simp (maxSteps := 2000000) only [mul_add, sum_add_distrib, H.s, mul_ite, mul_one, mul_zero, sum_ite_irrel, sum_const_zero, sum_ite_eq, mem_univ, if_true,
    mul_left_comm (C _ _ _ _) (10:ℝ), ← mul_sum _ _ (10:ℝ)]
  simp only [EE, H.e1 (uh 7 3 0).1, H.e2 (fV wWW).d, ← W4.eq_1]
  let Z (g : κ → κ → κ → κ → ℝ) := ∑ i, ∑ j, ∑ k, ∑ l, g i j k l
  have A (g : κ → κ → κ → κ → ℝ) : Z (fun i j k l => C i j k l*g i j k l) = Z fun i j k l => C i j k l*(-g j i k l) := sum_comm.trans (by
    --> g : κ → κ → κ → κ → ℝ
    --> ⊢ ∑ y, ∑ x, ∑ k, ∑ l, (fun i j k l => C i j k l * g i j k l) x y k l = Z fun i j k l => C i j k l * -g j i k l
    refine sum_congr rfl fun i _ => sum_congr rfl fun j _ => ?_; /-> i : κ;  x✝¹ : i ∈ univ;  j : κ;  x✝ : j ∈ univ  ⊢ ∑ k, ∑ l, … j i k l = ∑ k, ∑ l, (fun i j k l => C i j k l * -g j i k l) i j k l -/ simp [ha i j])
  have B (g : κ → κ → κ → κ → ℝ) : Z (fun i j k l => C i j k l*g i j k l) = Z fun i j k l => C i j k l*(-g i j l k) :=
    sum_congr rfl fun i _ => sum_congr rfl fun j _ => sum_comm.trans (sum_congr rfl fun k _ => sum_congr rfl fun l _ => by simp [hb i j k l])
  have R (g : κ → κ → κ → κ → ℝ) : ∑ j, ∑ k, ∑ l, ∑ i, g i j k l = ∑ i, ∑ j, ∑ k, ∑ l, g i j k l := (sum_congr rfl fun _ _ => rot3 _).trans sum_comm
  have a1 := A fun i j k l => ∑ a, C i a k l*h1 7 3 0 (e j) (e a)
  --> a1 : (Z fun i j k l => C i j k l * ∑ a, C i a k l * h1 7 3 0 (e j) (e a)) = Z fun i j k l => C i j k l * -∑ a, C j a k l * h1 7 3 0 (e i) (e a)
  --> ⊢ (long)
  have a2 := A fun i j k l => ∑ a, ∑ b, C i a b l*W4 (e j) (e k) (e a) (e b)
  --> a2 : (Z fun i j k l => C i j k l * ∑ a, ∑ b, C i a b l * W4 (e j) (e k) (e a) (e b)) = Z fun i j k l => C i j k l * -∑ a, ∑ b, C j a b l * W4 (e i) (e k) (e a) (e b)
  --> ⊢ (long)
  have a3 := A fun i j k l => ∑ a, ∑ b, C i a k b*W4 (e j) (e l) (e a) (e b)
  --> a3 : (Z fun i j k l => C i j k l * ∑ a, ∑ b, C i a k b * W4 (e j) (e l) (e a) (e b)) = Z fun i j k l => C i j k l * -∑ a, ∑ b, C j a k b * W4 (e i) (e l) (e a) (e b)
  --> ⊢ (long)
  have b1 := B fun i j k l => ∑ a, C i j k a*h1 7 3 0 (e l) (e a)
  --> b1 : (Z fun i j k l => C i j k l * ∑ a, C i j k a * h1 7 3 0 (e l) (e a)) = Z fun i j k l => C i j k l * -∑ a, C i j l a * h1 7 3 0 (e k) (e a)
  --> ⊢ (long)
  have b2 := B fun i j k l => ∑ a, ∑ b, C a j k b*W4 (e i) (e l) (e a) (e b)
  --> b2 : (Z fun i j k l => C i j k l * ∑ a, ∑ b, C a j k b * W4 (e i) (e l) (e a) (e b)) = Z fun i j k l => C i j k l * -∑ a, ∑ b, C a j l b * W4 (e i) (e k) (e a) (e b)
  --> ⊢ (long)
  simp only [Z, ← sum_neg_distrib, ← neg_mul, ← ha] at a1 a2 a3
  --> a1 : ∑ x, ∑ x_1, ∑ x_2, ∑ x_3, C x x_1 x_2 x_3 * ∑ a, C x a x_2 x_3 * h1 7 3 0 (e x_1) (e a) = ∑ x, ∑ x_1, ∑ x_2, ∑ x_3, C x x_1 x_2 x_3 * ∑ x_4, C x_4 x_1 x_2 x_3 * h1 7 3 0 (e x) (e x_4)
  --> a2 : ∑ x, ∑ x_1, ∑ x_2, ∑ x_3, C x x_1 x_2 x_3 * ∑ a, ∑ b, C x a b x_3 * W4 (e x_1) (e x_2) (e a) (e b) = ∑ x, ∑ x_1, ∑ x_2, ∑ x_3, C x x_1 x_2 x_3 * ∑ x_4, ∑ x_5, C x_4 x_1 x_5 x_3 * W4 (e x) (e x_2) (e x_4) (e x_5)
  --> a3 : ∑ x, ∑ x_1, ∑ x_2, ∑ x_3, C x x_1 x_2 x_3 * ∑ a, ∑ b, C x a x_2 b * W4 (e x_1) (e x_3) (e a) (e b) = ∑ x, ∑ x_1, ∑ x_2, ∑ x_3, C x x_1 x_2 x_3 * ∑ x_4, ∑ x_5, C x_4 x_1 x_2 x_5 * W4 (e x) (e x_3) (e x_4) (e x_5)
  --> ⊢ (long)
  simp only [Z, ← sum_neg_distrib, ← neg_mul, ← hb] at b1 b2
  --> b1 : ∑ x, ∑ x_1, ∑ x_2, ∑ x_3, C x x_1 x_2 x_3 * ∑ a, C x x_1 x_2 a * h1 7 3 0 (e x_3) (e a) = ∑ x, ∑ x_1, ∑ x_2, ∑ x_3, C x x_1 x_2 x_3 * ∑ x_4, C x x_1 x_4 x_3 * h1 7 3 0 (e x_2) (e x_4)
  --> b2 : ∑ x, ∑ x_1, ∑ x_2, ∑ x_3, C x x_1 x_2 x_3 * ∑ a, ∑ b, C a x_1 x_2 b * W4 (e x) (e x_3) (e a) (e b) = ∑ x, ∑ x_1, ∑ x_2, ∑ x_3, C x x_1 x_2 x_3 * ∑ x_4, ∑ x_5, C x_4 x_1 x_5 x_3 * W4 (e x) (e x_2) (e x_4) (e x_5)
  --> ⊢ (long)
  have r1 := R fun i j k l => C i j k l*∑ a, C a j k l*h1 7 3 0 (e i) (e a)
  --> r1 : ∑ j, ∑ k, ∑ l, ∑ i, C i j k l * ∑ a, C a j k l * h1 7 3 0 (e i) (e a) = ∑ i, ∑ j, ∑ k, ∑ l, C i j k l * ∑ a, C a j k l * h1 7 3 0 (e i) (e a)
  --> ⊢ (long)
  have r2 := (R fun i j k l => C k l i j*∑ a, C k l a j*h1 7 3 0 (e i) (e a)).trans (flip4 _)
  --> r2 : ∑ j, ∑ k, ∑ l, ∑ i, C k l i j * ∑ a, C k l a j * h1 7 3 0 (e i) (e a) = ∑ c, ∑ d, ∑ a, ∑ b, C c d a b * ∑ a_1, C c d a_1 b * h1 7 3 0 (e a) (e a_1)
  --> ⊢ (long)
  have r3 := (flip4 fun j l i k => C i j k l*∑ a, ∑ b, C a j b l*W4 (e i) (e k) (e a) (e b)).trans (sum_congr rfl fun _ _ => sum_comm)
  --> r3 : ∑ a, ∑ b, ∑ c, ∑ d, C c a d b * ∑ a_1, ∑ b_1, C a_1 a b_1 b * W4 (e c) (e d) (e a_1) (e b_1) = ∑ x, ∑ y, ∑ x_1, ∑ b, C x y x_1 b * ∑ a, ∑ b_1, C a y b_1 b * W4 (e x) (e x_1) (e a) (e b_1)
  --> ⊢ (long)
  have r4 := flip4 fun i j k l => C i j k l*∑ a, ∑ b, C a b k l*W4 (e i) (e j) (e a) (e b)
  --> r4 : ∑ a, ∑ b, ∑ c, ∑ d, C a b c d * ∑ a_1, ∑ b_1, C a_1 b_1 c d * W4 (e a) (e b) (e a_1) (e b_1) = ∑ c, ∑ d, ∑ a, ∑ b, C a b c d * ∑ a_1, ∑ b_1, C a_1 b_1 c d * W4 (e a) (e b) (e a_1) (e b_1)
  --> ⊢ (long)
  linarith
end ON
def k1 (p : F1) (x y c l : ℝ) (a b : F1) := h1 x y c a b + l*(S p a*S p b)
def kA (p : F1) (x y c l : ℝ) (f g : F2) := hA x y c f g + l*NN p f g
lemma uk {p} (h : D p) (x y c l) : Up (k1 p x y c l) (kA p x y c l) := (uh x y c).add ((uN h.r).mul l)
def BB (Q : F2 → F2 → ℝ) (f g : F2) := Q f g + Q (sw f) (sw g)
def zq (p : F1) (f : F2) := red p f - S p (red p f) • p
def CV (p : F1) (c l : ℝ) (m : F1 → F1 → ℝ) (σ θ δ : ℝ) := ∀ u g f, D u → D g → red p g = 0 → red p (sw g) = 0 → f = g - ten p u + σ • ten u p →
  (1+σ)*m u u ≤ V WW f f + θ*BB (kA p 7 3 c l) g g + δ*S g g
def Core (p : F1) (c l θ D1 s e : ℝ) := ∀ f, D f → 0 ≤ BB (kA p 7 3 c l) f f + V WW f f - θ*BB (fun f g => k1 p 7 3 c l (zq p f) (zq p g)) f f
  + (D1-s)*BB (NN p) f f + s*S f f + (s-2*D1-e)*S (ten p p) f^2
theorem reduction {p v : F1} (dp : D p) (np : S p p = 1) (dv : D v) (nv : S v v ≤ 1) {mo ms Mo Ms} (uo : Up mo Mo) (us : Up ms Ms)
    (c l θ δ δ' D1 D2 e0 τ E : ℝ) (pos : ∀ u, D u → 0 ≤ k1 p 7 3 c l u u) (ho : CV p c l mo 0 (1/2) δ) (hs : CV p c l ms 1 θ δ')
    (c1 : Core p c l (1/2+θ) D1 D2 e0) (c2 : Core p c l (1/2+θ) D1 (D2/2) (e0-τ/4))
    (hv : ∀ f, D f → red p f = 0 → red p (sw f) = 0 → 0 ≤ BB (kA p 7 3 c l) f f + V WW f f + BB Mo f f + BB Ms f f
      + τ*S (ten v v) f^2 + (e0-4*c-E-2*l-τ)*S f f)
    (hp : 1/2+θ ≤ 1 ∧ 0 ≤ D1 ∧ 0 ≤ D2 ∧ 0 ≤ τ ∧ D2 ≤ 4*(-c)-E ∧ D1+2*δ+δ' ≤ 4*(-c)-E-l) : Claim (E+10) := by
  refine (regular_molecule _ _ _).le_groundEnergy_iff.2 fun ψ t P => ?_
  --> ψ : (Fin 4 → Space) → ℝ;  t : Test ψ;  P : (molecule 4 2 nuclei).Allowed ψ
  --> ⊢ (E + 10) * ∫ (x : Fin 4 → Space), ψ x ^ 2 ≤ (molecule 4 2 nuclei).energy ψ
  simp only [← form_self, sq]
  --> ⊢ (E + 10) * ∫ (x : Fin 4 → Space), ψ x * ψ x ≤ form (molecule 4 2 nuclei) ψ ψ
  refine to_tensor dp np (Weight.molecule _ _) _ (fun n e o C H eo ha hb => ?_) t P
  --> n : ℕ;  e : Fin n → Space → ℝ;  o : Fin n;  C : Fin n → Fin n → Fin n → Fin n → ℝ;  H : ON e
  --> eo : e o = p;  ha : ∀ (i j k l : Fin n), C j i k l = -C i j k l
  --> hb : ∀ (i j k l : Fin n), C i j l k = -C i j k l
  --> ⊢ (E + 10) * S (TF e C) (TF e C) ≤ form (molecule 4 2 nuclei) (TF e C) (TF e C)
  subst eo
  --> dp : D (e o);  np : S (e o) (e o) = 1;  pos : ∀ (u : Space → ℝ), D u → 0 ≤ k1 (e o) 7 3 c l u u
  --> ho : CV (e o) c l mo 0 (1 / 2) δ;  hs : CV (e o) c l ms 1 θ δ'
  --> c1 : Core (e o) c l (1 / 2 + θ) D1 D2 e0;  c2 : Core (e o) c l (1 / 2 + θ) D1 (D2 / 2) (e0 - τ / 4)
  --> hv : ∀ (f : Config 2 → ℝ), D f → red (e o) f = 0 → red (e o) (sw f) = 0 → 0 ≤ BB (kA (e o) 7 3 c l) f f + V WW f f + BB Mo f f + BB Ms f f + τ * S (ten v v) f ^ 2 + …
  obtain ⟨a, b⟩ := H.energy C ha hb
  --> a : S (TF e C) (TF e C) = ∑ i, ∑ j, ∑ k, ∑ l, C i j k l ^ 2
  --> b : form (molecule 4 2 nuclei) (TF e C) (TF e C) = 10 * S (TF e C) (TF e C) + EE (fun x => h1 7 3 0 (t1 e x) (t1 e x)) (fun f => V WW (t2 e f) (t2 e f)) C
  have K := uk dp 7 3 c l
  --> K : Up (k1 (e o) 7 3 c l) (kA (e o) 7 3 c l)
  have z0 : t1 e (fun _ => 0) = 0 := by simp [t1]
  --> z0 : (t1 e fun x => 0) = 0
  have cvv {m σ θ δ} (h : CV (e o) c l m σ θ δ) (f : Fin n → Fin n → ℝ) (z : f o o = 0) (hf : ∀ i, f i o = -σ*f o i) :=
    h (t1 e fun k => -f o k) (t2 e (qq o f)) (t2 e f) (H.d1 _) (H.d2 _) (by simp [H.rd, qq, z0]) (by simp [sw_t2, H.rd, qq, z0]) (by
      --> hp : 1 / 2 + θ✝ ≤ 1 ∧ 0 ≤ D1 ∧ 0 ≤ D2 ∧ 0 ≤ τ ∧ D2 ≤ 4 * -c - E ∧ D1 + 2 * δ✝ + δ' ≤ 4 * -c - E - l
      --> ho : CV (e o) c l mo 0 (1 / 2) δ✝;  hs : CV (e o) c l ms 1 θ✝ δ'
      --> c1 : Core (e o) c l (1 / 2 + θ✝) D1 D2 e0;  c2 : Core (e o) c l (1 / 2 + θ✝) D1 (D2 / 2) (e0 - τ / 4)
      --> m : (Space → ℝ) → (Space → ℝ) → ℝ;  σ : ℝ;  h : CV (e o) c l m σ θ δ;  f : Fin n → Fin n → ℝ
      --> z : f o o = 0;  hf : ∀ (i : Fin n), f i o = -σ * f o i
      --> ⊢ t2 e f = t2 e (qq o f) - ten (e o) (t1 e fun k => -f o k) + σ • ten (t1 e fun k => -f o k) (e o)
      ext x
      --> x : Config 2
      --> ⊢ t2 e f x = (t2 e (qq o f) - ten (e o) (t1 e fun k => -f o k) + σ • ten (t1 e fun k => -f o k) (e o)) x
      simp only [t2, t1, ten, Fintype.sum_prod_type, Pi.add_apply, Pi.sub_apply, Pi.smul_apply, Finset.sum_apply, smul_eq_mul, qq, mul_assoc, ← mul_sum, sum_mk, sum_sub_distrib, z]
      --> ⊢ ∑ x_1, ∑ x_2, f x_1 x_2 * (e x_1 (x 0) * e x_2 (x 1)) = ∑ x_1, ∑ i, f x_1 i * (e x_1 (x 0) * e i (x 1)) - ∑ x_1, f x_1 o * (e x_1 (x 0) * e o (x 1)) - (∑ i, f o i * (e o (x 0) * e i (x 1)) - 0 * (e o (x 0) * e o (x 1))) - e o (x 0) * ∑ x_1, -f o x_1 * e x_1 (x 1) + σ * ((∑ x_1, -f o x_1 * e x_1 (x 0)) * e o (x 1))
      simp only [sum_congr rfl fun i (_ : i ∈ univ) => congrArg (· * (e i (x 0)*e o (x 1))) (hf i)]
      --> ⊢ … = … - ∑ i, -σ * f o i * (e i (x 0) * e o (x 1)) - … - … + …
      simp only [mul_sum, sum_mul, neg_mul, mul_neg, sum_neg_distrib, mul_assoc, mul_left_comm (e o (x 0))]; /-> ⊢ … = … - -∑ x_1, σ * (f o x_1 * (e x_1 (x 0) * e o (x 1))) - … - -∑ x_1, f o x_1 * (e o (x 0) * e x_1 (x 1)) + -∑ i, σ * (f o i * (e i (x 0) * e o (x 1))) -/ ring)
  --> cvv : ∀ {m : (Space → ℝ) → (Space → ℝ) → ℝ} {σ θ δ : ℝ}, CV (e o) c l m σ θ δ → ∀ (f : Fin n → Fin n → ℝ), f o o = 0 → (∀ (i : Fin n), f i o = -σ * f o i) → (1 + σ) * m (t1 e fun k => -f o k) (t1 e fun k => -f o k) ≤ V WW (t2 e f) (t2 e f) + θ * BB (kA (e o) 7 3 c l) (t2 e (qq o f)) (t2 e (qq o f)) + δ * S (t2 e (qq o f)) (t2 e (qq o f))
  have := algebra o C ha hb (h := fun x => h1 7 3 0 (t1 e x) (t1 e x)) (Q := fun x => k1 (e o) 7 3 c l (t1 e x) (t1 e x))
    (Mo := fun x => mo (t1 e x) (t1 e x)) (Ms := fun x => ms (t1 e x) (t1 e x)) (W := fun f => V WW (t2 e f) (t2 e f))
    (sos_of K.1 pos H.d) (by
      --> ⊢ SOS2 fun f => V WW (t2 e f) (t2 e f)
      obtain ⟨m, L, h⟩ := sos_of (fV wWW).d (fun f _ => W_nn f) H.dp
      --> m : ℕ;  L : Fin m → Fin n × Fin n → ℝ
      --> h : ∀ (x : Fin n × Fin n → ℝ), (fun x => V WW (∑ i, x i • ten (e i.1) (e i.2)) (∑ i, x i • ten (e i.1) (e i.2))) x = ∑ r, (∑ i, L r i * x i) ^ 2
      exact ⟨m, fun r i k => L r (i,k), fun x => (h fun p => x p.1 p.2).trans (by simp only [d2, Fintype.sum_prod_type])⟩)
    (fun f => by simp only [← sw_t2 f, W_sw]) (fun i => S (e i) v)
    ((bessel univ (fun i _ => (H.d i).1.memLp) (fun i _ j _ => H.s i j) dv.1.memLp).trans (by simpa only [sq, S] using nv))
    (-c) l θ δ δ' D1 D2 e0 τ E (fun x => by simp only [k1, h1, H.s1, H.so]; /-> x : Fin n → ℝ  ⊢ T1 (t1 e x) (t1 e x) - 7 * V (iv RN) (t1 e x) (t1 e x) - 3 * V (iv RL) (t1 e x) (t1 e x) + 0 * ∑ i, x i ^ 2 = T1 (t1 e x) (t1 e x) - 7 * V (iv RN) (t1 e x) (t1 e x) - 3 * V (iv RL) (t1 e x) (t1 e x) + c * ∑ i, x i ^ 2 + l * (x o * x o) + -c * ∑ i, x i ^ 2 - l * x o ^ 2 -/ ring)
    (fun f h => by have := cvv ho f (h o) (by simp [h]); rw [H.kk K, ← H.s2]; unfold BB at this; linarith)
    (fun f h => by have := cvv hs f (by linarith [h o o]) (fun i => by simp [h o i]); rw [H.kk K, ← H.s2]; unfold BB at this; linarith)
    (fun F h x hx => by
      --> F : Fin n → Fin n → ℝ;  h : F o o = 1;  x : ℝ
      --> hx : x = KK (fun x => k1 (e o) 7 3 c l (t1 e x) (t1 e x)) F + V WW (t2 e F) (t2 e F) - (1 / 2 + θ) * (k1 (e o) 7 3 c l (t1 e fun i => mk o i * F i o) (t1 e fun i => mk o i * F i o) + k1 (e o) 7 3 c l (t1 e fun i => mk o i * F o i) (t1 e fun i => mk o i * F o i)) + D1 * (∑ i, F i o ^ 2 + ∑ i, F o i ^ 2 - 2) - e0
      --> ⊢ 0 ≤ x + D2 * n2 (qq o F) ∧ 0 ≤ x + τ / 4 + D2 / 2 * n2 (qq o F)
      have z (F : Fin n → Fin n → ℝ) : zq (e o) (t2 e F) = t1 e fun i => mk o i*F i o := by
        rw [zq, H.rd, H.so]; ext; /-> x✝ : Space  ⊢ ((t1 e fun i => F i o) - F o o • e o) x✝ = t1 e (fun i => mk o i * F i o) x✝ -/ simp [t1, mul_assoc, sum_mk]
      have a := c1 _ (H.d2 F); have b := c2 _ (H.d2 F)
      --> a : 0 ≤ BB (kA (e o) 7 3 c l) (t2 e F) (t2 e F) + V WW (t2 e F) (t2 e F) - (1 / 2 + θ) * BB (fun f g => k1 (e o) 7 3 c l (zq (e o) f) (zq (e o) g)) (t2 e F) (t2 e F) + (D1 - D2) * BB (NN (e o)) (t2 e F) (t2 e F) + D2 * S (t2 e F) (t2 e F) + (D2 - 2 * D1 - e0) * S (ten (e o) (e o)) (t2 e F) ^ 2
      --> b : 0 ≤ BB (kA (e o) 7 3 c l) (t2 e F) (t2 e F) + V WW (t2 e F) (t2 e F) - (1 / 2 + θ) * BB (fun f g => k1 (e o) 7 3 c l (zq (e o) f) (zq (e o) g)) (t2 e F) (t2 e F) + (D1 - D2 / 2) * BB (NN (e o)) (t2 e F) (t2 e F) + D2 / 2 * S (t2 e F) (t2 e F) + (D2 / 2 - 2 * D1 - (e0 - τ / 4)) * S (ten (e o) (e o)) (t2 e F) ^ 2
      rw [H.kk K] at hx
      --> hx : x = kA (e o) 7 3 c l (t2 e F) (t2 e F) + kA (e o) 7 3 c l (sw (t2 e F)) (sw (t2 e F)) + V WW (t2 e F) (t2 e F) - … + … - e0
      simp only [BB, NN, sw_t2, z, S_ten dp.r dp.r (H.d2 _).r, H.rd, H.so, H.s1, H.s2, h, n2_qq] at a b hx ⊢
      --> a : 0 ≤ kA (e o) 7 3 c l (t2 e F) (t2 e F) + kA (e o) 7 3 c l (t2 e fun i k => F k i) (t2 e fun i k => F k i) + V WW (t2 e F) (t2 e F) - (1 / 2 + θ) * (k1 (e o) 7 3 c l (t1 e fun i => mk o i * F i o) (t1 e fun i => mk o i * F i o) + k1 (e o) 7 3 c l (t1 e fun i => mk o i * F o i) (t1 e fun i => mk o i * F o i)) + (D1 - D2) * (∑ i, F o i ^ 2 + ∑ i, F i o ^ 2) + D2 * n2 F + (D2 - 2 * D1 - e0) * 1 ^ 2
      --> b : 0 ≤ kA (e o) 7 3 c l (t2 e F) (t2 e F) + kA (e o) 7 3 c l (t2 e fun i k => F k i) (t2 e fun i k => F k i) + V WW (t2 e F) (t2 e F) - (1 / 2 + θ) * (k1 (e o) 7 3 c l (t1 e fun i => mk o i * F i o) (t1 e fun i => mk o i * F i o) + k1 (e o) 7 3 c l (t1 e fun i => mk o i * F o i) (t1 e fun i => mk o i * F o i)) + (D1 - D2 / 2) * (∑ i, F o i ^ 2 + ∑ i, F i o ^ 2) + D2 / 2 * n2 F + (D2 / 2 - 2 * D1 - (e0 - τ / 4)) * 1 ^ 2
      --> hx : x = kA (e o) 7 3 c l (t2 e F) (t2 e F) + kA (e o) 7 3 c l (t2 e fun i k => F k i) (t2 e fun i k => F k i) + V WW (t2 e F) (t2 e F) - … + … - e0
      --> ⊢ 0 ≤ x + D2 * (n2 F - ∑ k, F o k ^ 2 - ∑ i, F i o ^ 2 + 1 ^ 2) ∧ 0 ≤ x + τ / 4 + D2 / 2 * (n2 F - ∑ k, F o k ^ 2 - ∑ i, F i o ^ 2 + 1 ^ 2)
      constructor <;> linarith)
    (fun U x y => by
      --> U : Fin n → Fin n → ℝ;  x : ∀ (i : Fin n), U o i = 0;  y : ∀ (i : Fin n), U i o = 0
      --> ⊢ 0 ≤ KK (fun x => k1 (e o) 7 3 c l (t1 e x) (t1 e x)) U + V WW (t2 e U) (t2 e U) + KK (fun x => mo (t1 e x) (t1 e x)) U + KK (fun x => ms (t1 e x) (t1 e x)) U - τ * (n2 U - vv (fun i => S (e i) v) U ^ 2) + (e0 + 4 * -c - E - 2 * l) * n2 U
      have := hv _ (H.d2 U) (by simp [H.rd, y, z0]) (by simp [sw_t2, H.rd, x, z0])
      --> this : 0 ≤ BB (kA (e o) 7 3 c l) (t2 e U) (t2 e U) + V WW (t2 e U) (t2 e U) + BB Mo (t2 e U) (t2 e U) + BB Ms (t2 e U) (t2 e U) + τ * S (ten v v) (t2 e U) ^ 2 + (e0 - 4 * c - E - 2 * l - τ) * S (t2 e U) (t2 e U)
      rw [H.kk K, H.kk uo, H.kk us]; simp only [BB, H.s2, H.tv dv] at this; linarith) hp
  --> this : E * ∑ i, ∑ j, ∑ k, ∑ l, C i j k l ^ 2 ≤ EE (fun x => h1 7 3 0 (t1 e x) (t1 e x)) (fun f => V WW (t2 e f) (t2 e f)) C
  rw [b, a]; /-> ⊢ (E + 10) * ∑ i, ∑ j, ∑ k, ∑ l, C i j k l ^ 2 ≤ 10 * ∑ i, ∑ j, ∑ k, ∑ l, C i j k l ^ 2 + EE (fun x => h1 7 3 0 (t1 e x) (t1 e x)) (fun f => V WW (t2 e f) (t2 e f)) C -/ linarith
end LN
end
end

-- Module Two
def Two.Facts : Prop :=
  (∀ «t» : ℕ, «t» < (5 : ℕ) → (((0 : ℝ) < (Numerics.«tp» «t» (5 : ℕ))) ∧ (∀ «a» : ℕ, «a» < (5 : ℕ) → ((0 : ℝ) < (Numerics.«ep» «t» «a»))))) ∧
  (∀ «t» : ℕ, «t» < (3 : ℕ) → (((0 : ℝ) < (Numerics.«tp» «t» (6 : ℕ))) ∧ (((Numerics.«nF» «t») ≤ (Numerics.«nd» «t»)) ∧ ((∀ «a» : ℕ, … (the rest restates the numerics in Lean)
section
noncomputable section
namespace LN
open Finset QM Numerics
def Fj (t j : ℕ) : F2 := I0 t j • g2 (off t+j)
def Gj (t a j : ℕ) : F2 := Ia t a j • g2 (off t+j)
def Xj (t j : ℕ) : F2 := I0 t j • l2 (off t+j) + Ib t j • g2 (off t+j)
def hh (t : ℕ) (f g : F2) := T2 f g + tp t 4*S f g + ∑ a ∈ range 5, ch t a*V (di a) f g
lemma fhh (t) : IsForm D (hh t) := (fT2.add (fS.d.mul _)).add (.sum subD fun a _ => (fV (wdi a)).d.mul _)
lemma _root_.QM.IsForm.bb {B} (H : IsForm D B) : IsForm D (BB B) := H.add H.sw
lemma di_eq (f g : F2) : V (di 0) f g = VA RN f g ∧ V (di 1) f g = VA RN (sw f) (sw g) ∧ V (di 2) f g = VA RL f g ∧ V (di 3) f g = VA RL (sw f) (sw g) ∧ V (di 4) f g = V WW f g := by
  rw [← V_sw (di 1), ← V_sw (di 3)]; /-> ⊢ V (di 0) f g = VA RN f g ∧ V (sw (di 1)) (sw f) (sw g) = VA RN (sw f) (sw g) ∧ V (di 2) f g = VA RL f g ∧ V (sw (di 3)) (sw f) (sw g) = VA RL (sw f) (sw g) ∧ V (di 4) f g = V WW f g -/ simp [VA, V, di, ds_eq _, iv, WW, sw]
def hx (t : ℕ) := hA (7+tp t 0) (3+tp t 1) (tp t 4/2)
lemma hh_eq (t f g) : hh t f g = BB (hx t) f g + tp t 3*V WW f g := by simp [hh, BB, hx, hA, sum_range_succ, di_eq f g, ch, T2, S_sw]; /-> ⊢ TA f g + TA (sw f) (sw g) + tp t 4 * S f g + ((-7 - tp t 0) * VA RN f g + (-7 - tp t 0) * VA RN (sw f) (sw g) + (-3 - tp t 1) * VA RL f g + (-3 - tp t 1) * VA RL (sw f) (sw g) + tp t 3 * V WW f g) = TA f g - (7 + tp t 0) * VA RN f g - (3 + tp t 1) * VA RL f g + tp t 4 / 2 * S f g + (TA (sw f) (sw g) - (7 + tp t 0) * VA RN (sw f) (sw g) - (3 + tp t 1) * VA RL (sw f) (sw g) + tp t 4 / 2 * S f g) + tp t 3 * V WW f g -/ ring
def rr (t : ℕ) (f : F2) := tp t 5*S f f + tp t 0*BB (VA RN) f f + tp t 1*BB (VA RL) f f
def FF (t : ℕ) : F2 := lin (nd t) (xc t) (Fj t)
def Q2 (t : ℕ) (f g : F2) := hh t f g + ∑ a ∈ range (nao t), w2 t a*BB (NN (ob a)) f g
def r2 (t : ℕ) (f : F2) := rr t f + tp t 2*V WW f f + ∑ a ∈ range (nao t), ea t a*BB (NN (ob a)) f f + tp t 6*(S (ten (ob (vi t)) (ob (vi t))) f*S (ten (ob (vi t)) (ob (vi t))) f)
variable [Fact Gau.Facts]
set_option maxHeartbeats 2000000 in
lemma Kf_eq {m} (hm : m < 2) (al g h) : Kf m g h = K2 m al g h := by
  have p0 := add_pos (p2' g).1 (p2' h).1
  --> p0 : 0 < A2 g 0 0 + A2 h 0 0
  have pd := ((p2 g).add (p2 h)).det_pos
  --> pd : 0 < (square 2 (A2 g) + square 2 (A2 h)).det
  have sy (j) : A2 j 1 0 = A2 j 0 1 := rfl
  simp [Matrix.det_fin_two, square, sy, -sub_pos] at pd
  --> pd : 0 < (A2 g 0 0 + A2 h 0 0) * (A2 g 1 1 + A2 h 1 1) - (A2 g 0 1 + A2 h 0 1) * (A2 g 0 1 + A2 h 0 1)
  unfold Kf K2; extract_lets i j o D a b c f e C E K M U co tt va dd s
  --> i j : ℕ;  o D a b c : ℝ;  f : ℕ → ℝ → ℝ → ℝ;  e : ℕ → ℝ;  C E K M : ℕ → ℕ → ℝ;  U : ℕ → ℕ → ℕ → ℝ
  --> co : ℕ → ℕ → ℕ → ℕ → ℝ;  tt va dd : ℕ → ℝ;  s : ℝ
  --> ⊢ (Real.exp (-(D * e 0)) * (pi3 * D * √D) * if m = 0 then 1 else D * (3 * (a + c) - 2 * D * e 1)) = s * if m = 0 then 1 else if m = 1 then tt g else if m = 2 then tt g * tt h + ∑ e ∈ range 2, ∑ f ∈ range 2, (8 * co g e h f * ∑ k ∈ range 3, U g e k * U h f k + 6 * co g e h f ^ 2) else if m = 3 then qm_avg_inv (va al) (dd al) else avr (va al) (dd al)
  have hD : D = 1/((A2 g 0 0+A2 h 0 0)*(A2 g 1 1+A2 h 1 1)-(A2 g 0 1+A2 h 0 1)*(A2 g 0 1+A2 h 0 1)) := rfl
  have D0 : 0 < D := by rw [hD]; /-> ⊢ 0 < 1 / ((A2 g 0 0 + A2 h 0 0) * (A2 g 1 1 + A2 h 1 1) - (A2 g 0 1 + A2 h 0 1) * (A2 g 0 1 + A2 h 0 1)) -/ positivity
  have d1 : D*((A2 g 0 0+A2 h 0 0)*(A2 g 1 1+A2 h 1 1)-(A2 g 0 1+A2 h 0 1)*(A2 g 0 1+A2 h 0 1)) = 1 := by rw [hD, one_div_mul_cancel pd.ne']
  have ha : a = dt2 h*A2 g 0 0+dt2 g*A2 h 0 0 := rfl
  have hb : b = dt2 h*A2 g 0 1+dt2 g*A2 h 0 1 := rfl
  have hc : c = dt2 h*A2 g 1 1+dt2 g*A2 h 1 1 := rfl
  have he (w) : e w = ∑ k ∈ range 3, f w (C2 g 0 k-C2 h 0 k) (C2 g 1 k-C2 h 1 k) := sum_congr rfl fun k _ =>
    ite_eq_right_iff.2 fun q => by simp [f, q.1, q.2]
  clear_value e a b c D
  clear hD
  have e11 : E 1 1 = 1/(D*(A2 g 0 0+A2 h 0 0)) := by
    simp only [E, C, qm_eliminate, one_ne_zero, if_false, sy]; field_simp; /-> ⊢ ((A2 g 1 1 + A2 h 1 1) * (A2 g 0 0 + A2 h 0 0) - (A2 g 0 1 + A2 h 0 1) ^ 2) * D = 1 -/ linarith
  have k : K 0 0 = D*(A2 g 1 1+A2 h 1 1) ∧ K 0 1 = -D*(A2 g 0 1+A2 h 0 1) ∧ K 1 0 = -D*(A2 g 0 1+A2 h 0 1) ∧ K 1 1 = D*(A2 g 0 0+A2 h 0 0) := by
    simp only [K, e11]; simp only [E, C, qm_eliminate, one_ne_zero, zero_ne_one, if_false, if_true, sy]
    refine ⟨?_, ?_, ?_, ?_⟩ <;> field_simp <;> linarith
  have u0 (x) : U g 0 x = -D*(a*(C2 g 0 x-C2 h 0 x)+b*(C2 g 1 x-C2 h 1 x)) := by
    simp only [U, M, k, ha, hb, dt2, AS2, sum_range_succ, sum_range_zero, sy]; linear_combination (A2 g 0 0*C2 g 0 x+A2 g 0 1*C2 g 1 x)*d1
  have u1 (x) : U g 1 x = -D*(b*(C2 g 0 x-C2 h 0 x)+c*(C2 g 1 x-C2 h 1 x)) := by
    simp only [U, M, k, hc, hb, dt2, AS2, sum_range_succ, sum_range_zero, sy]; linear_combination (A2 g 0 1*C2 g 0 x+A2 g 1 1*C2 g 1 x)*d1
  have cc : co g 0 g 0+co g 1 g 1 = A2 g 0 0+A2 g 1 1-D*(a+c) := by
    simp only [co, k, ha, hc, dt2, sum_range_succ, sum_range_zero, sy]; linear_combination (A2 g 0 0+A2 g 1 1)*d1
  refine congrArg₂ _ (congrArg₂ _ (congrArg _ ?_) ?_) ?_
  --> ⊢ -(D * e 0) = ∑ i ∈ range 2, ∑ k ∈ range 3, (C2 g i k - C2 h i k) * U g i k
  · simp only [he, f, if_true, sum_range_succ, sum_range_zero, u0, u1]; ring
  --> ⊢ pi3 * D * √D = √(Real.pi ^ 2 / (C 0 0 * E 1 1)) ^ 3
  · rw [e11, show Real.pi^2/(C 0 0*(1/(D*(A2 g 0 0+A2 h 0 0)))) = Real.pi^2*D by simp only [C]; /-> ⊢ Real.pi ^ 2 / ((A2 g 0 0 + A2 h 0 0) * (1 / (D * (A2 g 0 0 + A2 h 0 0)))) = Real.pi ^ 2 * D -/ field_simp,
      Real.sqrt_mul (sq_nonneg _), Real.sqrt_sq Real.pi_pos.le, pi3]
    --> ⊢ Real.pi ^ 3 * D * √D = (Real.pi * √D) ^ 3
    linear_combination -Real.pi^3*√D*Real.sq_sqrt D0.le
  --> ⊢ (if m = 0 then 1 else D * (3 * (a + c) - 2 * D * e 1)) = …
  · interval_cases m; /-> hm : 0 < 2  ⊢ (if 0 = 0 then 1 else D * (3 * (a + c) - 2 * D * e 1)) = if 0 = 0 then 1 else if 0 = 1 then tt g else if 0 = 2 then … else if 0 = 3 then qm_avg_inv (va al) (dd al) else avr (va al) (dd al) -/ rfl
    --> hm : 1 < 2
    --> ⊢ (if 1 = 0 then 1 else D * (3 * (a + c) - 2 * D * e 1)) = if 1 = 0 then 1 else if 1 = 1 then tt g else if 1 = 2 then … else if 1 = 3 then qm_avg_inv (va al) (dd al) else avr (va al) (dd al)
    simp only [one_ne_zero, if_false, if_true, tt, he, f, sum_range_succ, sum_range_zero, u0, u1]; linear_combination 3*cc
lemma zK_eq (c m a g h) : zK c m a g h = c*K2 m a g h := by
  unfold zK; split_ifs with e q; simp [e]; rw [Kf_eq q]; /-> e : ¬c = 0;  q : ¬m < 2  ⊢ c * K2 m a g h = c * K2 m a g h -/ rfl
lemma YH_eq (t) : ∑ p ∈ range (nc*nc), Yc t p*∑ i ∈ range nc, K1 0 (p/nc) i*YH t i (p%nc) = ∑ p ∈ range (nc*nc), Yc t p*∑ q ∈ range (nc*nc), Yc t q*S (g2 p) (g2 q) := by
  have e (p) (h : p ∈ range (nc*nc)) : g2 p = ten (g1 (p/nc)) (g1 (p%nc)) := by
    have h := Nat.div_lt_of_lt_mul (mem_range.1 h)
    --> h : p / nc < nc
    rw [← g2_prod h (Nat.mod_lt _ (Nat.zero_lt_of_lt h)), Nat.div_add_mod']
  refine sum_congr rfl fun p a => congrArg _ ?_
  --> p : ℕ;  a : p ∈ range (nc * nc)
  --> ⊢ ∑ i ∈ range nc, K1 0 (p / nc) i * YH t i (p % nc) = ∑ q ∈ range (nc * nc), Yc t q * S (g2 p) (g2 q)
  simp only [YH, mul_sum]; rw [← sum_range_div_mod]; refine sum_congr rfl fun q b => ?_
  --> q : ℕ;  b : q ∈ range (nc * nc)
  --> ⊢ K1 0 (p / nc) (q / nc) * (Yc t (q / nc * nc + q % nc) * K1 0 (p % nc) (q % nc)) = Yc t q * S (g2 p) (g2 q)
  rw [e p a, e q b, S_tt (rg1 _) (rg1 _) (rg1 _) (rg1 _), Nat.div_add_mod', K1_0, K1_0]; /-> ⊢ S (g1 (p / nc)) (g1 (q / nc)) * (Yc t q * S (g1 (p % nc)) (g1 (q % nc))) = Yc t q * (S (g1 (p / nc)) (g1 (q / nc)) * S (g1 (p % nc)) (g1 (q % nc))) -/ ring
lemma dFj (t j) : D (Fj t j) := subD.sm _ (dg2 _)
lemma rFj (t j) : Rapid (Fj t j) := (dFj t j).r
lemma rGj (t a j) : Rapid (Gj t a j) := subR.sm _ (rg2 _)
lemma rXj (t j) : Rapid (Xj t j) := subR.ad (subR.sm _ (rl2 _)) (subR.sm _ (rg2 _))
lemma dFF (t) : D (FF t) := subD.li (dFj t)
lemma SX (t j) {f} (h : Rapid f) : S (Xj t j) f = I0 t j*S (l2 (off t+j)) f + Ib t j*S (g2 (off t+j)) f := by
  rw [Xj, fS.al h (subR.sm _ (rl2 _)) (subR.sm _ (rg2 _)), fS.ml _ h (rl2 _), fS.ml _ h (rg2 _)]
lemma XP_eq (c t j p) : XP c t j p = c*S (Xj t j) (g2 p) := by simp only [XP, zK_eq, K2_0, K2_1, SX t j (rg2 p), tl2 _ (dg2 p)]; /-> ⊢ c * I0 t j * S (l2 (off t + j)) (g2 p) + c * Ib t j * S (g2 (off t + j)) (g2 p) = c * (I0 t j * S (l2 (off t + j)) (g2 p) + Ib t j * S (g2 (off t + j)) (g2 p)) -/ ring
lemma Gd_eq (t j l) : Gd t j l = 1/tp t 5*S (Xj t j) (Xj t l) + hh t (Fj t j) (Fj t l) + ∑ a ∈ range 5,
    (ch t a^2/ep t a*V (di a) (Fj t j) (Fj t l) - ch t a/ep t a*(S (Fj t j) (Gj t a l)+S (Gj t a j) (Fj t l)) + 1/ep t a*V (ds a) (Gj t a j) (Gj t a l)) := by
  have m {B} (F : IsForm D B) (x y : ℝ) (g h) : B (x • g2 g) (y • g2 h) = x*(y*B (g2 g) (g2 h)) := by
    rw [F.ml _ (subD.sm _ (dg2 _)) (dg2 _), F.mr _ (dg2 _) (dg2 _)]
  rw [SX _ _ (rXj _ _)]; simp only [S_comm _ (Xj t l), SX _ _ (rl2 _), SX _ _ (rg2 _)]
  --> ⊢ Gd t j l = 1 / tp t 5 * (I0 t j * (I0 t l * S (l2 (off t + l)) (l2 (off t + j)) + Ib t l * S (g2 (off t + l)) (l2 (off t + j))) + Ib t j * (I0 t l * S (l2 (off t + l)) (g2 (off t + j)) + Ib t l * S (g2 (off t + l)) (g2 (off t + j)))) + hh t (Fj t j) (Fj t l) + …
  simp only [Fj, Gj, m (fhh t), m fS.d, m (fV (wdi _)).d, m (fV (wds _)).d, Gd, zK_eq, K2_0, K2_1, K2_2, K2_3, K2_4]
  rw [(ite_eq_left_iff (p := kind t j = kind t l)).2 (fun h => (sum_eq_zero fun a _ => by unfold Ia; split_ifs <;> first | omega | simp).symm)]
  rw [ite_eq_right_iff.2 (fun h => by simp [h]), S_comm (g2 (off t+l)) (l2 _), S_comm (g2 (off t+l)) (g2 _), S_comm (l2 (off t+l)) (l2 _),
    ← tl2 _ (dg2 _), ← tl2 _ (dg2 _), fT2.symm (g2 (off t+l)) _ (dg2 _) (dg2 _)]
  simp only [hh, Iq, sum_range_succ, sum_range_zero]; ring
lemma Gd_comm (t j l) : Gd t j l = Gd t l j := by
  rw [Gd_eq, Gd_eq, S_comm (Xj t l), (fhh t).symm _ _ (dFj t l) (dFj t j)]; congr 1; refine sum_congr rfl fun a _ => ?_
  --> a : ℕ;  x✝ : a ∈ range 5
  --> ⊢ ch t a ^ 2 / ep t a * V (di a) (Fj t j) (Fj t l) - ch t a / ep t a * (S (Fj t j) (Gj t a l) + S (Gj t a j) (Fj t l)) + 1 / ep t a * V (ds a) (Gj t a j) (Gj t a l) = ch t a ^ 2 / ep t a * V (di a) (Fj t l) (Fj t j) - ch t a / ep t a * (S (Fj t l) (Gj t a j) + S (Gj t a l) (Fj t j)) + 1 / ep t a * V (ds a) (Gj t a l) (Gj t a j)
  rw [S_comm (Fj t l), S_comm (Gj t _ l), V_comm _ (Fj t l), V_comm _ (Gj t _ l)]; /-> ⊢ … = ch t a ^ 2 / ep t a * V (di a) (Fj t j) (Fj t l) - ch t a / ep t a * (S (Gj t a j) (Fj t l) + S (Fj t j) (Gj t a l)) + 1 / ep t a * V (ds a) (Gj t a j) (Gj t a l) -/ ring
lemma ten_ob (a b) : ten (ob a) (ob b) = lin (nc*nc) (pc a b) g2 := by
  have := sum_range_div_mod nc nc fun i k => (oc a i*oc b k) • g2 (i*nc+k)
  --> this : ∑ p ∈ range (nc * nc), (oc a (p / nc) * oc b (p % nc)) • g2 (p / nc * nc + p % nc) = ∑ i ∈ range nc, ∑ j ∈ range nc, (oc a i * oc b j) • g2 (i * nc + j)
  simp only [Nat.div_add_mod'] at this
  --> this : ∑ x ∈ range (nc * nc), (oc a (x / nc) * oc b (x % nc)) • g2 x = …
  refine Eq.trans ?_ this.symm
  --> ⊢ ten (ob a) (ob b) = ∑ i ∈ range nc, ∑ j ∈ range nc, (oc a i * oc b j) • g2 (i * nc + j)
  ext x; simp only [ten, ob, lin, Finset.sum_apply, sum_mul_sum]
  --> x : Config 2
  --> ⊢ ∑ i ∈ range nc, ∑ j ∈ range nc, (oc a i • g1 i) (x 0) * (oc b j • g1 j) (x 1) = ∑ x_1 ∈ range nc, ∑ c ∈ range nc, ((oc a x_1 * oc b c) • g2 (x_1 * nc + c)) x
  refine sum_congr rfl fun i p => sum_congr rfl fun k q => ?_
  --> i : ℕ;  p : i ∈ range nc;  k : ℕ;  q : k ∈ range nc
  --> ⊢ (oc a i • g1 i) (x 0) * (oc b k • g1 k) (x 1) = ((oc a i * oc b k) • g2 (i * nc + k)) x
  simp [g2_prod (mem_range.1 p) (mem_range.1 q), ten]; /-> ⊢ oc a i * g1 i (x 0) * (oc b k * g1 k (x 1)) = oc a i * oc b k * (g1 i (x 0) * g1 k (x 1)) -/ ring
lemma fQ2 (t) : IsForm D (Q2 t) := (fhh t).add (.sum subD fun a _ => (fNN (rob a)).d.bb.mul _)
variable [Fact One.Facts] [H : Fact Two.Facts]
lemma res2 {t} (ht : t < 5) (n c) {Y f g} (hY : Rapid Y) (hf : D f) (hg : D g) :
    2*(BB (hx t) (lin n c (Fj t)) f + tp t 3*V WW (lin n c (Fj t)) g + S Y f + S (lin n c (Gj t 4)) f - S (lin n c (Gj t 4)) g)
    + hh t (lin n c (Fj t)) (lin n c (Fj t)) - quad n (Gd t) c - 1/tp t 5*(2*S (lin n c (Xj t)) Y + S Y Y) ≤ rr t f + tp t 2*V WW g g := by
  obtain ⟨e1, e2⟩ := H.1.1 t ht
  --> e1 : 0 < tp t 5;  e2 : ∀ a < 5, 0 < ep t a
  have rX : Rapid (lin n c (Xj t)) := subR.li (rXj t)
  have s := S_tan e1 (subR.ad (subR.sm 1 rX) (subR.sm 1 hY)) hf.r
  --> s : 2 * S (1 • lin n c (Xj t) + 1 • Y) f - 1 / tp t 5 * S (1 • lin n c (Xj t) + 1 • Y) (1 • lin n c (Xj t) + 1 • Y) ≤ tp t 5 * S f f
  rw [fS.sq2 _ _ rX hY, one_smul, one_smul, fS.al hf.r rX hY] at s
  --> s : 2 * (S (lin n c (Xj t)) f + S Y f) - 1 / tp t 5 * (1 ^ 2 * S (lin n c (Xj t)) (lin n c (Xj t)) + 2 * 1 * 1 * S (lin n c (Xj t)) Y + 1 ^ 2 * S Y Y) ≤ tp t 5 * S f f
  have x : S (lin n c (Xj t)) f = T2 (lin n c (Fj t)) f + tp t 4*S (lin n c (Fj t)) f + ∑ a ∈ range 5, S (lin n c (Gj t a)) f := by
    simp only [fS.L (rXj t) hf.r, fS.L (rFj t) hf.r, fS.L (rGj t _) hf.r, fT2.L (dFj t) hf]
    --> ⊢ ∑ i ∈ range n, c i * S (Xj t i) f = ∑ i ∈ range n, c i * T2 (Fj t i) f + tp t 4 * ∑ i ∈ range n, c i * S (Fj t i) f + ∑ x ∈ range 5, ∑ i ∈ range n, c i * S (Gj t x i) f
    rw [sum_comm, mul_sum, ← sum_add_distrib, ← sum_add_distrib]; refine sum_congr rfl fun j _ => ?_
    --> j : ℕ;  x✝ : j ∈ range n
    --> ⊢ c j * S (Xj t j) f = c j * T2 (Fj t j) f + tp t 4 * (c j * S (Fj t j) f) + ∑ x ∈ range 5, c j * S (Gj t x j) f
    simp only [SX _ _ hf.r, Fj, Gj, fS.ml _ hf.r (rg2 _), fT2.ml _ hf (dg2 _), tl2 _ hf, Ib, ← mul_sum, ← sum_mul]; /-> ⊢ c j * (I0 t j * S (l2 (off t + j)) f + (tp t 4 * I0 t j + ∑ a ∈ range 5, Ia t a j) * S (g2 (off t + j)) f) = c j * (I0 t j * S (l2 (off t + j)) f) + tp t 4 * (c j * (I0 t j * S (g2 (off t + j)) f)) + c j * ((∑ a ∈ range 5, Ia t a j) * S (g2 (off t + j)) f) -/ ring
  have co (a) (h : a < 5) {f} (hf : D f) := coul (wds a) (wdi a) (pds h) (e2 a h) (ch t a) (subR.li (n := n) (c := c) (rFj t)) (subR.li (n := n) (c := c) (rGj t a)) hf.r
  --> co : ∀ a < 5, ∀ {f : Config 2 → ℝ}, D f → 2 * (ch t a * V (fun x => 1 / ds a x) (lin n c (Fj t)) f - S (lin n c (Gj t a)) f) - (ch t a ^ 2 / ep t a * V (fun x => 1 / ds a x) (lin n c (Fj t)) (lin n c (Fj t)) - 2 * (ch t a / ep t a) * S (lin n c (Fj t)) (lin n c (Gj t a)) + 1 / ep t a * V (ds a) (lin n c (Gj t a)) (lin n c (Gj t a))) ≤ ep t a * V (fun x => 1 / ds a x) f f
  simp only [show ∀ a, (fun x => 1/ds a x) = di a from fun _ => rfl] at co
  --> co : ∀ a < 5, ∀ {f : Config 2 → ℝ}, D f → 2 * (ch t a * V (di a) (lin n c (Fj t)) f - S (lin n c (Gj t a)) f) - (ch t a ^ 2 / ep t a * V (di a) (lin n c (Fj t)) (lin n c (Fj t)) - … + …) ≤ ep t a * V (di a) f f
  have c0 := co 0 (by decide) hf; have c1 := co 1 (by decide) hf; have c2 := co 2 (by decide) hf; have c3 := co 3 (by decide) hf; have c4 := co 4 (by decide) hg
  --> c0 : 2 * (ch t 0 * V (di 0) (lin n c (Fj t)) f - S (lin n c (Gj t 0)) f) - (ch t 0 ^ 2 / ep t 0 * V (di 0) (lin n c (Fj t)) (lin n c (Fj t)) - 2 * (ch t 0 / ep t 0) * S (lin n c (Fj t)) (lin n c (Gj t 0)) + 1 / ep t 0 * V (ds 0) (lin n c (Gj t 0)) (lin n c (Gj t 0))) ≤ ep t 0 * V (di 0) f f
  --> c1 : 2 * (ch t 1 * V (di 1) (lin n c (Fj t)) f - S (lin n c (Gj t 1)) f) - (ch t 1 ^ 2 / ep t 1 * V (di 1) (lin n c (Fj t)) (lin n c (Fj t)) - 2 * (ch t 1 / ep t 1) * S (lin n c (Fj t)) (lin n c (Gj t 1)) + 1 / ep t 1 * V (ds 1) (lin n c (Gj t 1)) (lin n c (Gj t 1))) ≤ ep t 1 * V (di 1) f f
  --> c2 : 2 * (ch t 2 * V (di 2) (lin n c (Fj t)) f - S (lin n c (Gj t 2)) f) - (ch t 2 ^ 2 / ep t 2 * V (di 2) (lin n c (Fj t)) (lin n c (Fj t)) - 2 * (ch t 2 / ep t 2) * S (lin n c (Fj t)) (lin n c (Gj t 2)) + 1 / ep t 2 * V (ds 2) (lin n c (Gj t 2)) (lin n c (Gj t 2))) ≤ ep t 2 * V (di 2) f f
  --> c3 : 2 * (ch t 3 * V (di 3) (lin n c (Fj t)) f - S (lin n c (Gj t 3)) f) - (ch t 3 ^ 2 / ep t 3 * V (di 3) (lin n c (Fj t)) (lin n c (Fj t)) - 2 * (ch t 3 / ep t 3) * S (lin n c (Fj t)) (lin n c (Gj t 3)) + 1 / ep t 3 * V (ds 3) (lin n c (Gj t 3)) (lin n c (Gj t 3))) ≤ ep t 3 * V (di 3) f f
  --> c4 : 2 * (ch t 4 * V (di 4) (lin n c (Fj t)) g - S (lin n c (Gj t 4)) g) - (ch t 4 ^ 2 / ep t 4 * V (di 4) (lin n c (Fj t)) (lin n c (Fj t)) - 2 * (ch t 4 / ep t 4) * S (lin n c (Fj t)) (lin n c (Gj t 4)) + 1 / ep t 4 * V (ds 4) (lin n c (Gj t 4)) (lin n c (Gj t 4))) ≤ ep t 4 * V (di 4) g g
  rw [funext₂ (Gd_eq t)]
  --> ⊢ … - quad n (fun a b => 1 / tp t 5 * S (Xj t a) (Xj t b) + hh t (Fj t a) (Fj t b) + ∑ a_1 ∈ range 5, (ch t a_1 ^ 2 / ep t a_1 * V (di a_1) (Fj t a) (Fj t b) - ch t a_1 / ep t a_1 * (S (Fj t a) (Gj t a_1 b) + S (Gj t a_1 a) (Fj t b)) + 1 / ep t a_1 * V (ds a_1) (Gj t a_1 a) (Gj t a_1 b))) c - … ≤ rr t f + tp t 2 * V WW g g
  simp only [quad_add, quad_sum, quad_sub, quad_mul, fS.Q (rXj t) (rXj t), (fhh t).Q (dFj t) (dFj t), (fV (wdi _)).Q (rFj t) (rFj t),
    fS.Q (rFj t) (rGj t _), fS.Q (rGj t _) (rFj t), (fV (wds _)).Q (rGj t _) (rGj t _), S_comm (lin n c (Gj t _)) (lin n c (Fj t))]
  --> ⊢ … - (1 / tp t 5 * S (lin n c (Xj t)) (lin n c (Xj t)) + hh t (lin n c (Fj t)) (lin n c (Fj t)) + ∑ x ∈ range 5, (ch t x ^ 2 / ep t x * V (di x) (lin n c (Fj t)) (lin n c (Fj t)) - ch t x / ep t x * (S (lin n c (Fj t)) (lin n c (Gj t x)) + S (lin n c (Fj t)) (lin n c (Gj t x))) + 1 / ep t x * V (ds x) (lin n c (Gj t x)) (lin n c (Gj t x)))) - … ≤ rr t f + tp t 2 * V WW g g
  simp only [x, sum_range_succ, sum_range_zero, di_eq _ _, ch, ep, Nat.reduceDiv, Nat.reduceLT, if_true, if_false, BB, rr, hx, hA, T2, S_sw] at c0 c1 c2 c3 c4 s ⊢
  --> c0 : 2 * ((-7 - tp t 0) * VA RN (lin n c (Fj t)) f - S (lin n c (Gj t 0)) f) - ((-7 - tp t 0) ^ 2 / tp t 0 * VA RN (lin n c (Fj t)) (lin n c (Fj t)) - 2 * ((-7 - tp t 0) / tp t 0) * … + 1 / tp t 0 * …) ≤ tp t 0 * VA RN f f
  --> c1 : 2 * ((-7 - tp t 0) * VA RN (sw (lin n c (Fj t))) (sw f) - S (lin n c (Gj t 1)) f) - ((-7 - tp t 0) ^ 2 / tp t 0 * VA RN (sw (lin n c (Fj t))) (sw (lin n c (Fj t))) - 2 * ((-7 - tp t 0) / tp t 0) * … + 1 / tp t 0 * …) ≤ tp t 0 * VA RN (sw f) (sw f)
  --> c2 : 2 * ((-3 - tp t 1) * VA RL (lin n c (Fj t)) f - S (lin n c (Gj t 2)) f) - ((-3 - tp t 1) ^ 2 / tp t 1 * VA RL (lin n c (Fj t)) (lin n c (Fj t)) - 2 * ((-3 - tp t 1) / tp t 1) * … + 1 / tp t 1 * …) ≤ tp t 1 * VA RL f f
  --> c3 : 2 * ((-3 - tp t 1) * VA RL (sw (lin n c (Fj t))) (sw f) - S (lin n c (Gj t 3)) f) - ((-3 - tp t 1) ^ 2 / tp t 1 * VA RL (sw (lin n c (Fj t))) (sw (lin n c (Fj t))) - 2 * ((-3 - tp t 1) / tp t 1) * … + 1 / tp t 1 * …) ≤ tp t 1 * VA RL (sw f) (sw f)
  --> c4 : 2 * (tp t 3 * V WW (lin n c (Fj t)) g - S (lin n c (Gj t 4)) g) - (tp t 3 ^ 2 / tp t 2 * V WW (lin n c (Fj t)) (lin n c (Fj t)) - 2 * (tp t 3 / tp t 2) * … + 1 / tp t 2 * …) ≤ tp t 2 * V WW g g
  --> s : 2 * (TA (lin n c (Fj t)) f + TA (sw (lin n c (Fj t))) (sw f) + tp t 4 * S (lin n c (Fj t)) f + (0 + S (lin n c (Gj t 0)) f + S (lin n c (Gj t 1)) f + S (lin n c (Gj t 2)) f + S (lin n c (Gj t 3)) f + S (lin n c (Gj t 4)) f) + S Y f) - … ≤ tp t 5 * S f f
  --> ⊢ (long)
  linear_combination c0+c1+c2+c3+c4+s
def FL (t : ℕ) : F2 := lin (nF t) (xc t) fun j => g2 (off t+j)
lemma dFL (t) : D (FL t) := subD.li fun _ => dg2 _
lemma red_F {t} (i) : red (g1 i) (FL t) = lin (nF t) (fun j => xc t j*cw 0 (off t+j) i) fun j => rg 0 (off t+j) i := by
  rw [FL, lin, red_sum _ _ (rg1 i) fun _ => rg2 _]; refine sum_congr rfl fun j _ => ?_
  --> j : ℕ;  x✝ : j ∈ range (nF t)
  --> ⊢ xc t j • red (g1 i) (g2 (off t + j)) = … j • (fun j => rg 0 (off t + j) i) j
  simp only [mul_smul, ← red_g two_pos]; /-> ⊢ xc t j • red (g1 i) (g2 (off t + j)) = xc t j • red (g1 i) (se 0 (g2 (off t + j))) -/ rfl
lemma red_li {t} (n c) : red (lin n c g1) (FL t) = lin n c fun i => red (g1 i) (FL t) := sum_red _ _ (dFL t).r rg1
lemma ZB_eq' {t} (m a b) : ZB t m a b = Bm m (red (ob a) (FL t)) (ob b) := by
  rw [ob, red_li, ob, (fB m).LR (fun i => dred (rg1 i) (dFL t)) dg1]
  --> ⊢ ZB t m a b = ∑ i ∈ range nc, oc a i * ∑ j ∈ range nc, oc b j * Bm m (red (g1 i) (FL t)) (g1 j)
  simp only [red_F, (fB m).L (fun _ => drg two_pos _ _) (dg1 _), ZB, ZD, kD_eq two_pos, mul_assoc]
lemma ZA_eq' {t m a} (hm : m ≤ t) (ha : a < nao t) : ZA t m a = Bm m (red (ob a) (FL (ti t))) (red (ob a) (FL (ti t))) := by
  have d i := dred (rg1 i) (dFL (ti t))
  --> d : ∀ (i : ℕ), D (red (g1 i) (FL (ti t)))
  have e : ob a = lin (nct t) (oc a) g1 := by
    unfold nct nao at *; split_ifs at * ; rfl; /-> h✝ : ¬t = 0;  ha : a < 1  ⊢ ob a = lin npp (oc a) g1 -/ rw [show a = 0 by omega, ob0]
  have z (i k) (p : k ≤ i) (q : i ∈ range (nct t)) : ZT t m i k = Bm m (red (g1 i) (FL (ti t))) (red (g1 k) (FL (ti t))) := by
    rw [ZT, if_pos ⟨p, mem_range.1 q, hm⟩, red_F, red_F, (fB m).LR (fun _ => drg two_pos _ _) fun _ => drg two_pos _ _]
    --> ⊢ rpi ^ 3 * ∑ j ∈ range (nF (ti t)), xw t j i * ∑ l ∈ range (nF (ti t)), xw t l k * kC m 0 (off (ti t) + j) i 0 (off (ti t) + l) k = ∑ i_1 ∈ range (nF (ti t)), xc (ti t) i_1 * cw 0 (off (ti t) + i_1) i * ∑ j ∈ range (nF (ti t)), xc (ti t) j * cw 0 (off (ti t) + j) k * Bm m (rg 0 (off (ti t) + i_1) i) (rg 0 (off (ti t) + j) k)
    simp only [xw, kC_eq two_pos two_pos, mul_sum]; congr! 2; /-> a✝¹ : x✝¹ ∈ range (nF (ti t));  a✝ : x✝ ∈ range (nF (ti t))  ⊢ rpi ^ 3 * (xc (ti t) x✝¹ * cw 0 (off (ti t) + x✝¹) i * (xc (ti t) x✝ * cw 0 (off (ti t) + x✝) k * kC m 0 (off (ti t) + x✝¹) i 0 (off (ti t) + x✝) k)) = xc (ti t) x✝¹ * cw 0 (off (ti t) + x✝¹) i * (xc (ti t) x✝ * cw 0 (off (ti t) + x✝) k * (rpi ^ 3 * kC m 0 (off (ti t) + x✝¹) i 0 (off (ti t) + x✝) k)) -/ ring
  rw [e, red_li, (fB m).LR d d, ZA]; congr! 4 with i p k q
  --> i : ℕ;  p : i ∈ range (nct t);  k : ℕ;  q : k ∈ range (nct t)
  --> ⊢ ZT t m (max i k) (min i k) = Bm m (red (g1 i) (FL (ti t))) (red (g1 k) (FL (ti t)))
  rcases le_total k i with h | h
  --> h : k ≤ i
  · rw [max_eq_left h, min_eq_right h, z i k h p]
  --> h : i ≤ k
  · rw [max_eq_right h, min_eq_left h, z k i h q, (fB m).symm _ _ (d _) (d _)]
section
variable {t : ℕ} (ht : t < 3)
include ht
lemma FF_eq : FF t = lin (nF t) (xc t) fun j => g2 (off t+j) := by
  rw [← lin_ext (H.1.2.1 t ht).2.1]; /-> ⊢ FF t = lin (nd t) (fun j => if j < nF t then xc t j else 0) fun j => g2 (off t + j) -/ simp [FF, lin, Fj, I0]
lemma FF_sw : sw (FF t) = FF t := by
  rw [FF_eq ht, lin, sw_sum]; symm; rw [← sum_range_reflect]; refine sum_congr rfl fun j h => ?_
  --> j : ℕ;  h : j ∈ range (nF t)
  --> ⊢ xc t (nF t - 1 - j) • g2 (off t + (nF t - 1 - j)) = sw (xc t j • g2 (off t + j))
  obtain ⟨a, b, c⟩ := (H.1.2.1 t ht).2.2.2 j (mem_range.1 h)
  --> a : xc t (nF t - 1 - j) = xc t j
  --> b : ∀ r < 2, ∀ c < 2, A2 (off t + (nF t - 1 - j)) r c = A2 (off t + j) (1 - r) (1 - c)
  --> c : ∀ r < 2, ∀ k < 3, C2 (off t + (nF t - 1 - j)) r k = C2 (off t + j) (1 - r) k
  rw [a, sw_smul]; congr 1; ext x; simp only [sw, g2_ap]; congr 2; refine sum_congr rfl fun k _ => ?_
  --> x : Config 2;  k : Fin 3;  x✝ : k ∈ univ  ⊢ (long)
  simp [b, c]; simp [A2]; ring
lemma FL_eq : FL t = FF t := (FF_eq ht).symm
lemma ZB_eq (m a b) : ZB t m a b = Bm m (red (ob a) (FF t)) (ob b) := by rw [ZB_eq', FL_eq ht]
lemma ZA_eq {m a} (h0 : t ≠ 0) (hm : m ≤ t) (ha : a < nao t) : ZA t m a = Bm m (red (ob a) (FF t)) (red (ob a) (FF t)) := by
  rw [ZA_eq' hm ha, ti, if_neg h0, FL_eq ht]
def dF (t : ℕ) := (-1:ℝ) • FL (ti t) + FF t
lemma ZU_le {a} (h : a < nao t) : S (red (ob a) (FF t)) (red (ob a) (FF t)) ≤ ZU t a + 2*S (red (ob a) (dF t)) (red (ob a) (dF t)) := by
  have p := rred (rob a) (dFF t).r; have q := rred (rob a) (dFL (ti t)).r; have y := rob (zo t+nao t+a)
  --> p : Rapid (red (ob a) (FF t));  q : Rapid (red (ob a) (FL (ti t)));  y : Rapid (ob (zo t + nao t + a))
  simp only [ZU, ZB_eq', FL_eq ht, ZA_eq' (Nat.zero_le _) h, OS_0, Bm, if_true, dF, red_lin (rob a) _ _ _ (dFL _).r (dFF t).r]
  --> ⊢ … ≤ 2 * S (red (ob a) (FF t)) (ob (zo t + nao t + a)) + S (ob (zo t + nao t + a)) (ob (zo t + nao t + a)) + 2 * S (red (ob a) (FL (ti t))) (red (ob a) (FL (ti t))) - 4 * S (red (ob a) (FL (ti t))) (ob (zo t + nao t + a)) + 2 * S (-1 • red (ob a) (FL (ti t)) + red (ob a) (FF t)) (-1 • red (ob a) (FL (ti t)) + red (ob a) (FF t))
  have e := fS.sq2 (-1) 1 q p
  --> e : S (-1 • red (ob a) (FL (ti t)) + 1 • red (ob a) (FF t)) (-1 • red (ob a) (FL (ti t)) + 1 • red (ob a) (FF t)) = (-1) ^ 2 * S (red (ob a) (FL (ti t))) (red (ob a) (FL (ti t))) + 2 * -1 * 1 * S (red (ob a) (FL (ti t))) (red (ob a) (FF t)) + 1 ^ 2 * S (red (ob a) (FF t)) (red (ob a) (FF t))
  have n := fS.tan (fun f _ => S_nn f) (subR.ad (subR.sm 2 q) (subR.sm (-1) p)) y
  --> n : 2 * S (2 • red (ob a) (FL (ti t)) + -1 • red (ob a) (FF t)) (ob (zo t + nao t + a)) - S (2 • red (ob a) (FL (ti t)) + -1 • red (ob a) (FF t)) (2 • red (ob a) (FL (ti t)) + -1 • red (ob a) (FF t)) ≤ S (ob (zo t + nao t + a)) (ob (zo t + nao t + a))
  rw [fS.sq2 _ _ q p, fS.al y (subR.sm _ q) (subR.sm _ p), fS.ml _ y q, fS.ml _ y p] at n
  --> n : 2 * (2 * S (red (ob a) (FL (ti t))) (ob (zo t + nao t + a)) + -1 * S (red (ob a) (FF t)) (ob (zo t + nao t + a))) - (2 ^ 2 * S (red (ob a) (FL (ti t))) (red (ob a) (FL (ti t))) + 2 * 2 * -1 * S (red (ob a) (FL (ti t))) (red (ob a) (FF t)) + (-1) ^ 2 * S (red (ob a) (FF t)) (red (ob a) (FF t))) ≤ …
  rw [one_smul] at e; /-> e : S (-1 • red (ob a) (FL (ti t)) + red (ob a) (FF t)) (-1 • red (ob a) (FL (ti t)) + red (ob a) (FF t)) = … -/ linarith
lemma dF_le : ∑ a ∈ range (nao t), kw t a*S (red (ob a) (dF t)) (red (ob a) (dF t)) ≤ lam t*(FS t t-2*FS t (ti t)+FS (ti t) (ti t)) := by
  obtain ⟨l, -, G⟩ := H.1.2.2.1 t ht
  --> l : 0 < lam t;  G : psd (nao t) fun a b => (if a = b then lam t / kw t a else 0) - OS 0 a b
  simp only [OS_0] at G
  --> G : psd (nao t) fun a b => (if a = b then lam t / kw t a else 0) - S (ob a) (ob b)
  have := ((uS.mul (lam t)).sub (Up.sum (range (nao t)) fun a => (uN (rob a)).mul (kw t a))).pos (fun u hu => by
    --> u : Space → ℝ;  hu : D u
    --> ⊢ 0 ≤ lam t * S u u - ∑ i ∈ range (nao t), kw t i * (S (ob i) u * S (ob i) u)
    have := sum_sq_le_of_projection (fS.projection (n := nao t) (fun f _ => S_nn f) (fun i _ => rob i) hu.r) G
    --> this : ∑ i ∈ range (nao t), S (ob i) u ^ 2 / (lam t / kw t i) ≤ S u u
    refine sub_nonneg.2 (le_trans (le_of_eq ?_) (mul_le_mul_of_nonneg_left this l.le))
    --> ⊢ … = lam t * ∑ i ∈ range (nao t), S (ob i) u ^ 2 / (lam t / kw t i)
    rw [mul_sum]; refine sum_congr rfl fun a _ => ?_; rw [div_div_eq_mul_div]; field_simp) (sw (dF t)) (dsw (subD.closed _ _ _ (dFL _) (dFF _)))
  --> this : 0 ≤ lam t * S (sw (dF t)) (sw (dF t)) - ∑ i ∈ range (nao t), kw t i * NN (ob i) (sw (dF t)) (sw (dF t))
  have f (t u) : FS t u = S (FL t) (FL u) := by rw [FL, FL, fS.LR (fun _ => rg2 _) fun _ => rg2 _]; /-> ⊢ FS t u = ∑ i ∈ range (nF t), xc t i * ∑ j ∈ range (nF u), xc u j * S (g2 (off t + i)) (g2 (off u + j)) -/ simp only [FS, zK_eq, K2_0]
  have e := fS.d.sq2 (-1) 1 (dFL (ti t)) (dFF t)
  --> e : S (-1 • FL (ti t) + 1 • FF t) (-1 • FL (ti t) + 1 • FF t) = (-1) ^ 2 * S (FL (ti t)) (FL (ti t)) + 2 * -1 * 1 * S (FL (ti t)) (FF t) + 1 ^ 2 * S (FF t) (FF t)
  rw [one_smul, ← dF] at e
  --> e : S (dF t) (dF t) = …
  simp only [NN, sw_sw, S_sw, e] at this
  --> this : 0 ≤ lam t * ((-1) ^ 2 * S (FL (ti t)) (FL (ti t)) + 2 * -1 * 1 * S (FL (ti t)) (FF t) + 1 ^ 2 * S (FF t) (FF t)) - ∑ x ∈ range (nao t), kw t x * S (red (ob x) (dF t)) (red (ob x) (dF t))
  simp only [f, FL_eq ht]; rw [S_comm (FF t) (FL _)]; /-> ⊢ … ≤ lam t * (S (FF t) (FF t) - 2 * S (FL (ti t)) (FF t) + S (FL (ti t)) (FL (ti t))) -/ linarith
lemma dual2 {f} (hf : D f) : 2*Q2 t (FF t) f + Q2 t (FF t) (FF t) - Phi t ≤ r2 t f := by
  obtain ⟨e1, -, e2, -⟩ := H.1.2.1 t ht
  --> e1 : 0 < tp t 6;  e2 : ∀ a < nao t, 0 < ea t a
  have r := res2 (t := t) (by omega) (nd t) (xc t) (subR.li (n := nc*nc) (c := Yc t) rg2) hf hf
  have rt a b := rten (rob a) (rob b)
  --> rt : ∀ (a b : ℕ), Rapid (ten (ob a) (ob b))
  have y : S (lin (nc*nc) (Yc t) g2) f = ∑ a ∈ range (nao t), (S (ob (zo t+a)) (red (ob a) (sw f)) + S (ob (zo t+a)) (red (ob a) f)) + tp t 7*S (ten (ob (vi t)) (ob (vi t))) f := by
    unfold Yc; simp only [lin_add, lin_sum, lin_mul, ← ten_ob]
    --> ⊢ S (∑ x ∈ range (nao t), (ten (ob x) (ob (zo t + x)) + ten (ob (zo t + x)) (ob x)) + tp t 7 • ten (ob (vi t)) (ob (vi t))) f = …
    rw [fS.al hf.r (subR.sg _ fun _ => subR.ad (rt _ _) (rt _ _)) (subR.sm _ (rt _ _)), fS.gl _ hf.r fun _ => subR.ad (rt _ _) (rt _ _), fS.ml _ hf.r (rt _ _)]
    --> ⊢ ∑ i ∈ range (nao t), S (ten (ob i) (ob (zo t + i)) + ten (ob (zo t + i)) (ob i)) f + … = ∑ a ∈ range (nao t), (S (ob (zo t + a)) (red (ob a) (sw f)) + S (ob (zo t + a)) (red (ob a) f)) + tp t 7 * S (ten (ob (vi t)) (ob (vi t))) f
    congr! 2 with a; /-> a : ℕ;  a✝ : a ∈ range (nao t)  ⊢ S (ten (ob a) (ob (zo t + a)) + ten (ob (zo t + a)) (ob a)) f = … + S (ob (zo t + a)) (red (ob a) f) -/ rw [fS.al hf.r (rt _ _) (rt _ _), S_ten' (rob _) (rob _) hf.r, S_ten (rob _) (rob _) hf.r]
  have g : ∑ j ∈ range (nd t), grow t j = quad (nd t) (Gd t) (xc t) := by
    rw [quad, ← tri_sum _ _ fun i j => by rw [Gd_comm t i j]; ring]; /-> ⊢ ∑ j ∈ range (nd t), grow t j = ∑ i ∈ range (nd t), (xc t i * Gd t i i * xc t i + 2 * ∑ j ∈ range i, xc t i * Gd t i j * xc t j) -/ exact sum_congr rfl fun j h => if_pos (mem_range.1 h)
  have z (a) (h : a ∈ range (nao t)) : 2*(w2 t a*BB (NN (ob a)) (FF t) f) + w2 t a*BB (NN (ob a)) (FF t) (FF t) ≤ ea t a*BB (NN (ob a)) f f
      + 2*(S (ob (zo t+a)) (red (ob a) (sw f)) + S (ob (zo t+a)) (red (ob a) f))
      + 4*(kw t a*S (red (ob a) (dF t)) (red (ob a) (dF t))) + 2*(w2 t a*ZU t a+1/ea t a*(w2 t a^2*ZU t a-2*w2 t a*ZB t 0 a (zo t+a)+OS 0 (zo t+a) (zo t+a))) := by
    have h := mem_range.1 h
    --> h : a < nao t
    have p := rred (rob a) (dFF t).r; have q := rob (zo t+a)
    --> p : Rapid (red (ob a) (FF t));  q : Rapid (ob (zo t + a))
    have u {u} (k : Rapid u) := S_tan (e2 a h) (subR.ad (subR.sm (w2 t a) p) (subR.sm (-1) q)) k
    --> u : ∀ {u : Space → ℝ}, Rapid u → 2 * S (w2 t a • red (ob a) (FF t) + -1 • ob (zo t + a)) u - 1 / ea t a * S (w2 t a • red (ob a) (FF t) + -1 • ob (zo t + a)) (w2 t a • red (ob a) (FF t) + -1 • ob (zo t + a)) ≤ ea t a * S u u
    have k := rred (rob a) hf.r; have l := rred (rob a) (rsw hf.r)
    --> k : Rapid (red (ob a) f);  l : Rapid (red (ob a) (sw f))
    have x := u k; have y := u l
    --> x : 2 * S (w2 t a • red (ob a) (FF t) + -1 • ob (zo t + a)) (red (ob a) f) - 1 / ea t a * S (w2 t a • red (ob a) (FF t) + -1 • ob (zo t + a)) (w2 t a • red (ob a) (FF t) + -1 • ob (zo t + a)) ≤ ea t a * S (red (ob a) f) (red (ob a) f)
    --> y : 2 * S (w2 t a • red (ob a) (FF t) + -1 • ob (zo t + a)) (red (ob a) (sw f)) - 1 / ea t a * S (w2 t a • red (ob a) (FF t) + -1 • ob (zo t + a)) (w2 t a • red (ob a) (FF t) + -1 • ob (zo t + a)) ≤ ea t a * S (red (ob a) (sw f)) (red (ob a) (sw f))
    rw [fS.sq2 _ _ p q, fS.al (by assumption) (subR.sm _ p) (subR.sm _ q), fS.ml _ (by assumption) p, fS.ml _ (by assumption) q] at x y
    --> x : 2 * (w2 t a * S (red (ob a) (FF t)) (red (ob a) f) + -1 * S (ob (zo t + a)) (red (ob a) f)) - 1 / ea t a * (w2 t a ^ 2 * S (red (ob a) (FF t)) (red (ob a) (FF t)) + 2 * w2 t a * -1 * S (red (ob a) (FF t)) (ob (zo t + a)) + (-1) ^ 2 * S (ob (zo t + a)) (ob (zo t + a))) ≤ …
    --> y : 2 * (w2 t a * S (red (ob a) (FF t)) (red (ob a) (sw f)) + -1 * S (ob (zo t + a)) (red (ob a) (sw f))) - 1 / ea t a * (w2 t a ^ 2 * S (red (ob a) (FF t)) (red (ob a) (FF t)) + 2 * w2 t a * -1 * S (red (ob a) (FF t)) (ob (zo t + a)) + (-1) ^ 2 * S (ob (zo t + a)) (ob (zo t + a))) ≤ …
    have w := mul_le_mul_of_nonneg_left (ZU_le ht h) ((H.1.2.2.1 t ht).2.1 a h)
    --> w : kw t a * S (red (ob a) (FF t)) (red (ob a) (FF t)) ≤ kw t a * (ZU t a + 2 * S (red (ob a) (dF t)) (red (ob a) (dF t)))
    unfold kw at w ⊢
    --> w : (w2 t a + w2 t a ^ 2 / ea t a) * … ≤ (w2 t a + w2 t a ^ 2 / ea t a) * …
    --> ⊢ … ≤ … + 4 * ((w2 t a + w2 t a ^ 2 / ea t a) * …) + …
    simp only [ZB_eq ht, OS_0, Bm, if_true, BB, NN, FF_sw ht, sw_sw]; linear_combination x+y+2*w
  have z := sum_le_sum z
  --> z : ∑ i ∈ range (nao t), (2 * (w2 t i * BB (NN (ob i)) (FF t) f) + w2 t i * BB (NN (ob i)) (FF t) (FF t)) ≤ ∑ i ∈ range (nao t), (ea t i * BB (NN (ob i)) f f + 2 * (S (ob (zo t + i)) (red (ob i) (sw f)) + S (ob (zo t + i)) (red (ob i) f)) + 4 * (kw t i * S (red (ob i) (dF t)) (red (ob i) (dF t))) + 2 * (w2 t i * ZU t i + 1 / ea t i * (w2 t i ^ 2 * ZU t i - 2 * w2 t i * ZB t 0 i (zo t + i) + OS 0 (zo t + i) (zo t + i))))
  rw [y, fS.LR (rXj t) rg2, fS.LR rg2 rg2, ← FF] at r
  have v (s : ℝ) : 0 ≤ tp t 6*(s*s)+2*tp t 7*s+tp t 7^2/tp t 6 := (show 0 ≤ (tp t 6*s+tp t 7)^2/tp t 6 by positivity).trans_eq (by field_simp; /-> s : ℝ  ⊢ (tp t 6 * s + tp t 7) ^ 2 = tp t 6 * s * (tp t 6 * s + tp t 7 * 2) + tp t 7 ^ 2 -/ ring)
  rw [Phi, g, YH_eq]
  simp only [Q2, r2, hh_eq t _ f, XP_eq, zK_eq, K2_0, mul_assoc, sum_add_distrib, ← mul_sum] at z r ⊢
  linear_combination 4*dF_le ht+r+z+v (S (ten (ob (vi t)) (ob (vi t))) f)
theorem goer {Z} (fZ : IsForm D Z) (pZ : ∀ f, D f → 0 ≤ Z f f) (ix : IndexLE D (fun f => Q2 t f f - 0.9*Z f f) 1)
    (ng : Phi t + 12.6*Z (FF t) (FF t) < 0) (hW : tp t 3+tp t 2 ≤ 1) {f} (hf : D f) :
    0 ≤ BB (hA 7 3 0) f f + V WW f f + (tp t 4+tp t 5)*S f f + ∑ a ∈ range (nao t), (w2 t a+ea t a)*BB (NN (ob a)) f f
      + tp t 6*S (ten (ob (vi t)) (ob (vi t))) f^2 - 0.84*Z f f := by
  have F := (fQ2 t).sub (fZ.mul 0.9)
  --> F : IsForm D fun f g => Q2 t f g - 0.9 * Z f g
  have d := dFF t
  --> d : D (FF t)
  have R := (((((fS.d.mul (tp t 5)).add ((fVA RN).d.bb.mul (tp t 0))).add ((fVA RL).d.bb.mul (tp t 1))).add ((fV wWW).d.mul (tp t 2))).add
    (.sum subD fun a (_ : a ∈ range (nao t)) => (fNN (rob a)).d.bb.mul (ea t a))).add ((fO (rten (rob (vi t)) (rob (vi t)))).d.mul (tp t 6))
  --> R : IsForm D fun f g => tp t 5 * S f g + tp t 0 * BB (VA RN) f g + tp t 1 * BB (VA RL) f g + tp t 2 * V WW f g + ∑ a ∈ range (nao t), ea t a * BB (NN (ob a)) f g + tp t 6 * (S (ten (ob (vi t)) (ob (vi t))) f * S (ten (ob (vi t)) (ob (vi t))) g)
  have k (s : ℝ) : 0 < (r2 t f+0.06*Z f f)*(s*s) + -2*(Q2 t (FF t) f-0.9*Z (FF t) f)*s + -(Q2 t (FF t) (FF t)-0.9*Z (FF t) (FF t)) := by
    have a := dual2 ht (subD.sm s hf)
    --> a : 2 * Q2 t (FF t) (s • f) + Q2 t (FF t) (FF t) - Phi t ≤ r2 t (s • f)
    have e : r2 t (s • f) = s*(s*r2 t f) := (R.ml s (subD.sm s hf) hf).trans (congrArg _ (R.mr s hf hf))
    have b := pZ _ (subD.ad (subD.sm 15 d) (subD.sm s hf))
    --> b : 0 ≤ Z (15 • FF t + s • f) (15 • FF t + s • f)
    rw [fZ.sq2 _ _ d hf] at b; rw [e, (fQ2 t).mr s d hf] at a; /-> a : 2 * (s * Q2 t (FF t) f) + Q2 t (FF t) (FF t) - Phi t ≤ s * (s * r2 t f);  b : 0 ≤ 15 ^ 2 * Z (FF t) (FF t) + 2 * 15 * s * Z (FF t) f + s ^ 2 * Z f f -/ linarith
  have n : Q2 t (FF t) (FF t)-0.9*Z (FF t) (FF t) < 0 := by linarith [k 0]
  have a := F.le_sq ix d n hf
  --> a : (Q2 t (FF t) (FF t) - 0.9 * Z (FF t) (FF t)) * (Q2 t f f - 0.9 * Z f f) ≤ (Q2 t (FF t) f - 0.9 * Z (FF t) f) ^ 2
  have b := discrim_le_zero fun s => (k s).le
  --> b : discrim (r2 t f + 6e-2 * Z f f) (-2 * (Q2 t (FF t) f - 0.9 * Z (FF t) f)) (-(Q2 t (FF t) (FF t) - 0.9 * Z (FF t) (FF t))) ≤ 0
  have : 0 ≤ Q2 t f f+r2 t f-0.84*Z f f := nonneg_of_mul_nonneg_right (by unfold discrim at b; linarith) (neg_pos.2 n)
  simp only [Q2, r2, rr, hh_eq, BB, hx, hA, S_sw, add_mul, sum_add_distrib] at this ⊢
  --> ⊢ 0 ≤ TA f f - 7 * VA RN f f - 3 * VA RL f f + 0 * S f f + (TA (sw f) (sw f) - 7 * VA RN (sw f) (sw f) - 3 * VA RL (sw f) (sw f) + 0 * S f f) + V WW f f + (tp t 4 * S f f + tp t 5 * S f f) + (∑ x ∈ range (nao t), w2 t x * (NN (ob x) f f + NN (ob x) (sw f) (sw f)) + ∑ x ∈ range (nao t), ea t x * (NN (ob x) f f + NN (ob x) (sw f) (sw f))) + … - 0.84 * Z f f
  linarith [mul_le_mul_of_nonneg_right hW (W_nn f)]
end
end LN
end
end

-- Module Cov
def Cov.Facts : Prop :=
  (∀ «s» : ℕ, «s» < (2 : ℕ) → (((0 : ℝ) < (Numerics.«cmis» «s»)) ∧ (((Numerics.«tp» ((3 : ℕ) + «s») (3 : ℕ)) = (0 : ℝ)) ∧ ((((Numerics.«tp» ((3 : ℕ) + «s») (2 : ℕ)) * (Nat.cast ((1 : ℕ) + «s») : ℝ)) ≤ (Numerics.«kap» «s»)) ∧ (((((7 : ℝ) + (Numerics.«tp» ((3 : ℕ) + «s») (0 : ℕ))) ≤ ((Numerics.«op» (4 : ℕ) (1 : ℕ)) - (Numerics.«op» (4 : ℕ) (4 : ℕ)))) ∧ ((((3 : ℝ) + (Numerics.«tp» ((3 : ℕ) + «s») (1 : ℕ))) ≤ ((Numerics.«op» (4 : ℕ) (2 : ℕ)) - (Numerics.«op» (4 : ℕ) (5 : ℕ)))) ∧ (((Numerics.«op» (4 : ℕ) (3 : ℕ)) + (Numerics.«op» (4 : ℕ) (6 : ℕ))) ≤ ((Numerics.«tp» ((3 : ℕ) + «s») (4 : ℕ)) / (2 : ℝ))))) ∧ (Numerics.psd (Numerics.«nm» «s») fun «a» «b» : ℕ => ((if («a» = «b») then (Numerics.«kap» «s») else (0 : ℝ)) - (Numerics.«CM» «s» «a» «b»)))))))) ∧
  True
section
noncomputable section
namespace LN
open Finset QM Numerics
def rp (e g : ℕ) : F1 := red (ob 0) (se e (g2 g))
def rho (s j : ℕ) : F1 := Ia (3+s) 4 j • (rp 1 (off (3+s)+j) - (s:ℝ) • rp 0 (off (3+s)+j))
def Yb (s b : ℕ) : F2 := ten (ob 0) (ob (y0 s b)) + ten (ob (y0 s b+1)) (ob 0)
def m1 (s : ℕ) (u v : F1) := ∑ a ∈ range (nm s), S (ob (mo s a)) u*S (ob (mo s a)) v - cmis s*S u v
def mA (s : ℕ) (f g : F2) := ∑ a ∈ range (nm s), NN (ob (mo s a)) f g - cmis s*S f g
variable [Fact Gau.Facts] [Fact One.Facts]
lemma um (s) : Up (m1 s) (mA s) := (Up.sum _ fun _ => uN (rob _)).sub (uS.mul _)
lemma onek {t} (h2 : 2 ≤ t) (ht : t < 5) {x y c} (hx : x ≤ op t 1-op t 4 ∧ y ≤ op t 2-op t 5 ∧ op t 3+op t 6 ≤ c) (f) (hf : D f) :
    0 ≤ k1 (ob 0) x y c (op t 7) f f := by
  simpa [nw, wo, ht, show ¬ t ≤ 1 by omega, k1] using one h2 (by omega) hx f hf
lemma rse (e g) : Rapid (se e (g2 g)) := by unfold se; split_ifs; /-> h✝ : e = 0  ⊢ Rapid (g2 g) -/ exacts [rg2 _, rsw (rg2 _)]
lemma rrp (e g) : Rapid (rp e g) := rred (rob 0) (rse e g)
lemma rrho (s j) : Rapid (rho s j) := subR.sm _ (subR.su (rrp _ _) (subR.sm _ (rrp _ _)))
lemma rtt (a b) : Rapid (ten (ob a) (ob b)) := rten (rob a) (rob b)
lemma rYb (s b) : Rapid (Yb s b) := subR.ad (rtt _ _) (rtt _ _)
lemma rp_eq {e} (h : e < 2) (g) : rp e g = lin npp (pw e g) (rg e g) := by
  rw [rp, ob0, lin, sum_red _ _ (rse e g) rg1]; /-> ⊢ ∑ i ∈ range npp, oc 0 i • red (g1 i) (se e (g2 g)) = lin npp (pw e g) (rg e g) -/ simp only [red_g h, lin, pw, mul_smul]
lemma PP_eq {e f} (a : e < 2) (b : f < 2) (c g h) : PP c e g f h = c*S (rp e g) (rp f h) := by
  rw [PP, ite_eq_right_iff.2 (fun h => by simp [h]), rp_eq a, rp_eq b]
  --> ⊢ c * rpi ^ 3 * ∑ i ∈ range npp, pw e g i * ∑ k ∈ range npp, pw f h k * kC 0 e g i f h k = c * S (lin npp (pw e g) (rg e g)) (lin npp (pw f h) (rg f h))
  change _ = c*Bm 0 _ _
  --> ⊢ … = c * Bm 0 (lin npp (pw e g) (rg e g)) (lin npp (pw f h) (rg f h))
  rw [(fB 0).LR (drg a g) (drg b h)]; simp only [kC_eq a b, mul_sum]; congr! 2; /-> a✝¹ : x✝¹ ∈ range npp;  a✝ : x✝ ∈ range npp  ⊢ c * rpi ^ 3 * (pw e g x✝¹ * (pw f h x✝ * kC 0 e g x✝¹ f h x✝)) = c * (pw e g x✝¹ * (pw f h x✝ * (rpi ^ 3 * kC 0 e g x✝¹ f h x✝))) -/ ring
lemma PD_eq {e} (a : e < 2) (s j k) : PD s j k e = S (rp e (off (3+s)+j)) (g1 k) := by
  rw [rp_eq a, fS.d.L (drg a _) (dg1 k)]; /-> ⊢ PD s j k e = ∑ i ∈ range npp, pw e (off (3 + s) + j) i * S (rg e (off (3 + s) + j) i) (g1 k) -/ simp [PD, kD_eq a, pw, Bm, mul_assoc]
lemma Srho (s j) {u} (h : Rapid u) : S (rho s j) u = Ia (3+s) 4 j*(S (rp 1 (off (3+s)+j)) u - s*S (rp 0 (off (3+s)+j)) u) := by
  rw [rho, fS.ml _ h (subR.su (rrp _ _) (subR.sm _ (rrp _ _))), fS.sl h (rrp _ _) (subR.sm _ (rrp _ _)), fS.ml _ h (rrp _ _)]
lemma fNp : IsForm D (BB (NN (ob 0))) := (fNN (rob 0)).d.bb
lemma Gc_eq (s j l) : Gc s j l = Gd (3+s) j l + op 4 7*BB (NN (ob 0)) (Fj (3+s) j) (Fj (3+s) l) + 1/(kap s*cmis s)*S (rho s j) (rho s l) := by
  rw [Srho _ _ (rrho _ _), Fj, fNp.ml _ (dFj _ _) (dg2 _), Fj, fNp.mr _ (dg2 _) (dg2 _)]
  --> ⊢ Gc s j l = Gd (3 + s) j l + op 4 7 * (I0 (3 + s) j * (I0 (3 + s) l * BB (NN (ob 0)) (g2 (off (3 + s) + j)) (g2 (off (3 + s) + l)))) + 1 / (kap s * cmis s) * (Ia (3 + s) 4 j * (S (rp 1 (off (3 + s) + j)) (rho s l) - ↑s * S (rp 0 (off (3 + s) + j)) (rho s l)))
  simp only [S_comm _ (rho s l), Srho _ _ (rrp _ _)]
  --> ⊢ Gc s j l = … + 1 / (kap s * cmis s) * (Ia (3 + s) 4 j * (Ia (3 + s) 4 l * (S (rp 1 (off (3 + s) + l)) (rp 1 (off (3 + s) + j)) - ↑s * S (rp 0 (off (3 + s) + l)) (rp 1 (off (3 + s) + j))) - ↑s * (Ia (3 + s) 4 l * (S (rp 1 (off (3 + s) + l)) (rp 0 (off (3 + s) + j)) - ↑s * S (rp 0 (off (3 + s) + l)) (rp 0 (off (3 + s) + j))))))
  simp (disch := decide) only [Gc, PP_eq, S_comm (rp _ (off (3+s)+l))]
  simp only [BB, NN, sw_sw, rp, se, if_true, one_ne_zero, if_false]; ring
lemma CM_eq (s a b) : CM s a b = ∑ j ∈ range (nd (3+s)), ∑ l ∈ range (nd (3+s)), cX s a j*Gc s j l*cX s b l
    + 1/tp (3+s) 5*(2*S (lin (nd (3+s)) (cX s a) (Xj (3+s))) (Yb s b) + S (Yb s a) (Yb s b))
    - 2/cmis s*S (lin (nd (3+s)) (cX s a) (rho s)) (ob (mo s b)) + kap s/cmis s*S (ob (mo s a)) (ob (mo s b)) := by
  have g (j) (p : j ∈ range (nd (3+s))) (l) (q : l ∈ range (nd (3+s))) : GT s (max j l) (min j l) = Gc s j l := by
    rw [GT, if_pos ⟨min_le_max, max_lt (mem_range.1 p) (mem_range.1 q)⟩]
    --> ⊢ Gc s (max j l) (min j l) = Gc s j l
    rcases le_total l j with h | h <;> simp only [max_eq_left, max_eq_right, min_eq_left, min_eq_right, h]
    --> h : j ≤ l  ⊢ Gc s l j = Gc s j l
    rw [Gc_eq, Gc_eq, Gd_comm, S_comm, fNp.symm _ _ (dFj _ _) (dFj _ _)]
  have x (j a b) : S (Xj (3+s) j) (ten (ob a) (ob b)) = ∑ i ∈ range nc, ∑ k ∈ range nc, oc a i*oc b k*S (Xj (3+s) j) (g2 (i*nc+k)) := by
    rw [← sum_range_div_mod, ten_ob, fS.R (rXj _ _) rg2]; /-> ⊢ ∑ i ∈ range (nc * nc), pc a b i * S (Xj (3 + s) j) (g2 i) = ∑ p ∈ range (nc * nc), oc a (p / nc) * oc b (p % nc) * S (Xj (3 + s) j) (g2 (p / nc * nc + p % nc)) -/ simp only [Nat.div_add_mod', pc]
  have c (j) (p : j ∈ range (nd (3+s))) : CH s j b = ∑ l ∈ range (nd (3+s)), Gc s j l*cX s b l + 2/tp (3+s) 5*S (Xj (3+s) j) (Yb s b) - 2/cmis s*S (rho s j) (ob (mo s b)) := by
    rw [CH, Yb, fS.ar (rXj _ _) (rtt _ _) (rtt _ _), x, x, ob, fS.R (rrho _ _) rg1, sum_congr rfl fun l q => by rw [g j p l q], sum_comm (s := range nc)]
    simp only [Srho _ _ (rg1 _), PD_eq two_pos, PD_eq one_lt_two, XO, XP_eq, if_true, one_ne_zero, if_false, mul_sum, mul_assoc, mul_left_comm (oc 0 _)]
  simp only [CM]
  --> ⊢ ∑ j ∈ range (nd (3 + s)), cX s a j * CH s j b + 1 / tp (3 + s) 5 * (OS 0 (y0 s a) (y0 s b) + OS 0 (y0 s a + 1) (y0 s b + 1) + OS 0 0 (y0 s b + 1) * OS 0 (y0 s a) 0 + OS 0 (y0 s a + 1) 0 * OS 0 0 (y0 s b)) + kap s / cmis s * OS 0 (mo s a) (mo s b) = …
  rw [sum_congr rfl fun j p => by rw [c j p], fS.L (rXj _) (rYb _ _), fS.L (rrho _) (rob _), Yb.eq_1 s a, fS.al (rYb _ _) (rtt _ _) (rtt _ _)]
  simp only [Yb, fS.ar (rtt _ _) (rtt _ _) (rtt _ _), S_tt (rob _) (rob _) (rob _) (rob _), np1, OS_0, mul_add, mul_sub, sum_add_distrib, sum_sub_distrib,
    mul_assoc, mul_left_comm (cX s a _) (2/_), ← mul_sum]; ring
lemma S0 (u : F1) : S u 0 = 0 := by simp [S]
theorem cov [Fact Two.Facts] (H : Cov.Facts) {s} (hs : s < 2) (c l θ : ℝ) (p : 0 < θ) (e : θ*kap s = 1+s) :
    CV (ob 0) c l (m1 s) s θ (θ*(tp (3+s) 4+tp (3+s) 5-2*c)) := by
  intro u g f du dg z0 z1 ef
  --> u : Space → ℝ;  g f : Config 2 → ℝ;  du : D u;  dg : D g;  z0 : red (ob 0) g = 0
  --> z1 : red (ob 0) (sw g) = 0;  ef : f = g - ten (ob 0) u + ↑s • ten u (ob 0)
  --> ⊢ (1 + ↑s) * m1 s u u ≤ V WW f f + θ * BB (kA (ob 0) 7 3 c l) g g + θ * … * S g g
  obtain ⟨e0, q0, w, o, P⟩ := H.1 s hs
  --> e0 : 0 < cmis s;  q0 : tp (3 + s) 3 = 0;  w : tp (3 + s) 2 * ↑(1 + s) ≤ kap s
  --> o : 7 + tp (3 + s) 0 ≤ op 4 1 - op 4 4 ∧ 3 + tp (3 + s) 1 ≤ op 4 2 - op 4 5 ∧ op 4 3 + op 4 6 ≤ tp (3 + s) 4 / 2
  --> P : psd (nm s) fun a b => (if a = b then kap s else 0) - CM s a b
  have k0 : 0 < kap s := pos_of_mul_pos_right (by rw [e]; positivity) p.le
  have t0 := dten (dob 0) du; have t1 := dten du (dob 0)
  --> t0 : D (ten (ob 0) u);  t1 : D (ten u (ob 0))
  have df : D f := ef ▸ subD.ad (subD.su dg t0) (subD.sm _ t1)
  let x a := S (ob (mo s a)) u
  have P := quad_le P x
  --> P : quad (nm s) (CM s) x ≤ quad (nm s) (fun i j => if i = j then kap s else 0) x
  have rm a := rob (mo s a)
  --> rm : ∀ (a : ℕ), Rapid (ob (mo s a))
  rw [quad_dg, funext₂ (CM_eq s)] at P
  --> P : quad (nm s) (fun a b => ∑ j ∈ range (nd (3 + s)), ∑ l ∈ range (nd (3 + s)), cX s a j * Gc s j l * cX s b l + 1 / tp (3 + s) 5 * (2 * S (lin (nd (3 + s)) (cX s a) (Xj (3 + s))) (Yb s b) + S (Yb s a) (Yb s b)) - 2 / cmis s * S (lin (nd (3 + s)) (cX s a) (rho s)) (ob (mo s b)) + kap s / cmis s * S (ob (mo s a)) (ob (mo s b))) x ≤ kap s * ∑ i ∈ range (nm s), x i ^ 2
  simp only [quad_add, quad_sub, quad_mul, fS.Q (rYb s) (rYb s), fS.Q rm rm, fS.Q (fun _ => subR.li (rXj _)) (rYb s), fS.Q (fun _ => subR.li (rrho _)) rm, ← lin_lin] at P
  rw [quad, ← quad_conj, funext₂ (Gc_eq s)] at P
  simp only [quad_add, quad_mul, fNp.Q (dFj _) (dFj _), fS.Q (rrho s) (rrho s)] at P
  generalize (fun j => ∑ a ∈ range (nm s), x a*cX s a j) = C at P
  --> C : ℕ → ℝ
  have r := res2 (t := 3+s) (by omega) (nd (3+s)) C (subR.li (n := nm s) (c := x) (rYb s)) dg df
  have y : S (lin (nm s) x (Yb s)) g = 0 := by
    rw [fS.L (rYb s) dg.r]; refine sum_eq_zero fun a _ => ?_
    --> a : ℕ;  x✝ : a ∈ range (nm s)  ⊢ x a * S (Yb s a) g = 0
    rw [Yb, fS.al dg.r (rtt _ _) (rtt _ _), S_ten' (rob _) (rob _) dg.r, S_ten (rob _) (rob _) dg.r, z0, z1]; /-> ⊢ x a * (S (ob (y0 s a)) 0 + S (ob (y0 s a + 1)) 0) = 0 -/ simp [S0]
  have m : S (lin (nd (3+s)) C (Gj (3+s) 4)) f = S (lin (nd (3+s)) C (Gj (3+s) 4)) g - S (lin (nd (3+s)) C (rho s)) u := by
    rw [fS.L (rGj _ _) df.r, fS.L (rGj _ _) dg.r, fS.L (rrho _) du.r, ← sum_sub_distrib]; refine sum_congr rfl fun j _ => ?_
    --> j : ℕ;  x✝ : j ∈ range (nd (3 + s))
    --> ⊢ C j * S (Gj (3 + s) 4 j) f = C j * S (Gj (3 + s) 4 j) g - C j * S (rho s j) u
    have r := dg2 (off (3+s)+j)
    --> r : D (g2 (off (3 + s) + j))
    rw [Srho _ _ du.r, Gj, fS.d.ml _ df r, fS.d.ml _ dg r, ef, fS.d.ar r (subD.su dg t0) (subD.sm _ t1), fS.d.sr r dg t0, fS.d.mr _ r t1,
      S_comm _ (ten _ u), S_comm _ (ten u _), S_ten' (rob 0) du.r r.r, S_ten du.r (rob 0) r.r]
    --> ⊢ C j * (Ia (3 + s) 4 j * (S (g2 (off (3 + s) + j)) g - S u (red (ob 0) (sw (g2 (off (3 + s) + j)))) + ↑s * S u (red (ob 0) (g2 (off (3 + s) + j))))) = C j * (Ia (3 + s) 4 j * S (g2 (off (3 + s) + j)) g) - C j * (Ia (3 + s) 4 j * (S (rp 1 (off (3 + s) + j)) u - ↑s * S (rp 0 (off (3 + s) + j)) u))
    simp only [S_comm u, rp, se, if_true, one_ne_zero, if_false]; /-> ⊢ C j * (Ia (3 + s) 4 j * (S (g2 (off (3 + s) + j)) g - S … u + ↑s * S (red (ob 0) (g2 (off (3 + s) + j))) u)) = … - C j * (Ia (3 + s) 4 j * (S (red (ob 0) (sw (g2 (off (3 + s) + j)))) u - ↑s * S (red (ob 0) (g2 (off (3 + s) + j))) u)) -/ ring
  have a : Rapid (lin (nd (3+s)) C (rho s)) := subR.li (rrho s)
  have b : Rapid (lin (nm s) x fun a => ob (mo s a)) := subR.li rm
  have n := S_tan (mul_pos k0 e0) (subR.ad (subR.sm (-1) a) (subR.sm (kap s) b)) du.r
  --> n : 2 * S (-1 • lin (nd (3 + s)) C (rho s) + kap s • lin (nm s) x fun a => ob (mo s a)) u - 1 / (kap s * cmis s) * S (-1 • lin (nd (3 + s)) C (rho s) + kap s • lin (nm s) x fun a => ob (mo s a)) (-1 • lin (nd (3 + s)) C (rho s) + kap s • lin (nm s) x fun a => ob (mo s a)) ≤ kap s * cmis s * S u u
  rw [fS.sq2 _ _ a b, fS.al du.r (subR.sm _ a) (subR.sm _ b), fS.ml _ du.r a, fS.ml _ du.r b, fS.L rm du.r] at n
  --> n : 2 * (-1 * S (lin (nd (3 + s)) C (rho s)) u + kap s * ∑ i ∈ range (nm s), x i * S (ob (mo s i)) u) - 1 / (kap s * cmis s) * ((-1) ^ 2 * S (lin (nd (3 + s)) C (rho s)) (lin (nd (3 + s)) C (rho s)) + 2 * -1 * kap s * S (lin (nd (3 + s)) C (rho s)) (lin (nm s) x fun a => ob (mo s a)) + kap s ^ 2 * S (lin (nm s) x fun a => ob (mo s a)) (lin (nm s) x fun a => ob (mo s a))) ≤ kap s * cmis s * S u u
  have K := uk (dob 0) (7+tp (3+s) 0) (3+tp (3+s) 1) (tp (3+s) 4/2) (op 4 7)
  --> K : Up (k1 (ob 0) (7 + tp (3 + s) 0) (3 + tp (3 + s) 1) (tp (3 + s) 4 / 2) (op 4 7)) (kA (ob 0) (7 + tp (3 + s) 0) (3 + tp (3 + s) 1) (tp (3 + s) 4 / 2) (op 4 7))
  have kp := K.pos (onek (by decide) (by decide) o)
  --> kp : ∀ (f : Config 2 → ℝ), D f → 0 ≤ kA (ob 0) (7 + tp (3 + s) 0) (3 + tp (3 + s) 1) (tp (3 + s) 4 / 2) (op 4 7) f f
  have dF : D (lin (nd (3+s)) C (Fj (3+s))) := subD.li (dFj _)
  have d := subD.ad (subD.sm 1 dF) (subD.sm 1 dg)
  --> d : D (1 • lin (nd (3 + s)) C (Fj (3 + s)) + 1 • g)
  have k := (add_nonneg (kp _ d) (kp _ (dsw d))).trans_eq (K.2.bb.sq2 1 1 dF dg)
  --> k : 0 ≤ 1 ^ 2 * BB (kA (ob 0) (7 + tp (3 + s) 0) (3 + tp (3 + s) 1) (tp (3 + s) 4 / 2) (op 4 7)) (lin (nd (3 + s)) C (Fj (3 + s))) (lin (nd (3 + s)) C (Fj (3 + s))) + 2 * 1 * 1 * BB (kA (ob 0) (7 + tp (3 + s) 0) (3 + tp (3 + s) 1) (tp (3 + s) 4 / 2) (op 4 7)) (lin (nd (3 + s)) C (Fj (3 + s))) g + 1 ^ 2 * BB (kA (ob 0) (7 + tp (3 + s) 0) (3 + tp (3 + s) 1) (tp (3 + s) 4 / 2) (op 4 7)) g g
  have N0 (f) : NN (ob 0) f g = 0 := by rw [NN, z1, S0]
  have N1 (f) : NN (ob 0) f (sw g) = 0 := by rw [NN, sw_sw, z0, S0]
  have w : θ*tp (3+s) 2 ≤ 1 := le_of_mul_le_mul_right (by push_cast at w; rw [← e] at w; linarith) k0
  have i (A B C : ℝ) : 1/(kap s*cmis s)*((-1)^2*A+2*(-1)*kap s*B+kap s^2*C) = 1/(kap s*cmis s)*A-2/cmis s*B+kap s/cmis s*C := by field_simp; /-> ⊢ A + -(kap s * 2 * B) + kap s ^ 2 * C = A - kap s * 2 * B + kap s ^ 2 * C -/ ring
  rw [i] at n
  --> n : … - (1 / (kap s * cmis s) * … - 2 / cmis s * … + kap s / cmis s * …) ≤ kap s * cmis s * S u u
  rw [y, m, hh_eq, q0] at r
  rw [← e]
  --> ⊢ θ * kap s * m1 s u u ≤ …
  simp only [BB, kA, hx, N0, N1, rr, m1, hA, S_sw, sq, x] at r k P n ⊢
  --> n : 2 * (… + kap s * ∑ x ∈ range (nm s), S (ob (mo s x)) u * S (ob (mo s x)) u) - (… - 2 / cmis s * S (lin (nd (3 + s)) C (rho s)) (lin (nm s) (fun a => S (ob (mo s a)) u) fun a => ob (mo s a)) + kap s / cmis s * S (lin (nm s) (fun a => S (ob (mo s a)) u) fun a => ob (mo s a)) (lin (nm s) (fun a => S (ob (mo s a)) u) fun a => ob (mo s a))) ≤ kap s * cmis s * S u u
  --> ⊢ θ * kap s * (∑ a ∈ range (nm s), S (ob (mo s a)) u * S (ob (mo s a)) u - cmis s * S u u) ≤ V WW f f + θ * (TA g g - 7 * VA RN g g - 3 * VA RL g g + c * S g g + l * 0 + (TA (sw g) (sw g) - 7 * VA RN (sw g) (sw g) - 3 * VA RL (sw g) (sw g) + c * S g g + l * 0)) + …
  linear_combination θ*(r+k+P+n) + mul_le_mul_of_nonneg_right w (W_nn f)
end LN
end
end

-- Module Low
def Low.Facts : Prop :=
  (((7 : ℝ) ≤ ((Numerics.«op» (2 : ℕ) (1 : ℕ)) - (Numerics.«op» (2 : ℕ) (4 : ℕ)))) ∧ (((3 : ℝ) ≤ ((Numerics.«op» (2 : ℕ) (2 : ℕ)) - (Numerics.«op» (2 : ℕ) (5 : ℕ)))) ∧ (((Numerics.«op» (2 : ℕ) (3 : ℕ)) + (Numerics.«op» (2 : ℕ) (6 : ℕ))) ≤ (Numerics.«gp» (0 : ℕ))))) ∧
  … (the rest restates the numerics in Lean)
section
noncomputable section
namespace LN
open Finset QM Numerics
variable [Fact Gau.Facts] [Fact One.Facts] [Fact Two.Facts] (H : Low.Facts)
lemma NN_nn (b f) : 0 ≤ BB (NN b) f f := add_nonneg (S_nn _) (S_nn _)
lemma dzq {f} (h : D f) : D (zq (ob 0) f) := subD.su (dred (rob 0) h) (subD.sm _ (dob 0))
include H
lemma kpos : ∀ u, D u → 0 ≤ k1 (ob 0) 7 3 (gp 0) (op 2 7) u u := onek (by decide) (by decide) H.1
lemma core {t} (h0 : t ≠ 0) (ht : t < 3) : Core (ob 0) (gp 0) (op 2 7) (1/2+0.34) (gp 1) (cs t) (ce t) := by
  obtain ⟨q0, w, o, n0, v, a1, a2, a3⟩ := (H.2.2.2.2.1 t ht).resolve_left h0
  --> q0 : tp t 3 = 0;  w : tp t 2 ≤ 1
  --> o : 7 + 10 * tp t 0 ≤ op 3 1 - op 3 4 ∧ 3 + 10 * tp t 1 ≤ op 3 2 - op 3 5 ∧ op 3 3 + op 3 6 ≤ 5 * (tp t 4 - cnu t - 1.8 * gp 0)
  --> n0 : 0 ≤ cnu t;  v : Numerics.val t < 0;  a1 : tp t 4 + tp t 5 ≤ 2 * gp 0 + cs t
  --> a2 : wp t + ea t 0 ≤ op 2 7 + gp 1 - cs t;  a3 : tp t 6 ≤ cs t - 2 * gp 1 - ce t
  have K := uk (dob 0) 7 3 (gp 0) (op 2 7)
  --> K : Up (k1 (ob 0) 7 3 (gp 0) (op 2 7)) (kA (ob 0) 7 3 (gp 0) (op 2 7))
  have p := rob 0
  --> p : Rapid (ob 0)
  have fZ := (K.1.pull subD (zq (ob 0)) (fun _ => dzq) fun s f g a b => by
    --> s : ℝ;  f g : Config 2 → ℝ;  a : D f;  b : D g
    --> ⊢ zq (ob 0) (s • f + g) = s • zq (ob 0) f + zq (ob 0) g
    simp only [zq, red_lin p s f g a.r b.r, fS.linear _ p s _ _ (rred p a.r) (rred p b.r)]; module).bb
  --> fZ : IsForm D (BB fun f g => k1 (ob 0) 7 3 (gp 0) (op 2 7) (zq (ob 0) f) (zq (ob 0) g))
  intro f hf
  --> f : Config 2 → ℝ;  hf : D f
  --> ⊢ 0 ≤ BB (kA (ob 0) 7 3 (gp 0) (op 2 7)) f f + V WW f f - (1 / 2 + 0.34) * BB (fun f g => k1 (ob 0) 7 3 (gp 0) (op 2 7) (zq (ob 0) f) (zq (ob 0) g)) f f + (gp 1 - cs t) * BB (NN (ob 0)) f f + cs t * S f f + (cs t - 2 * gp 1 - ce t) * S (ten (ob 0) (ob 0)) f ^ 2
  have g := goer ht fZ (fun f h => add_nonneg (kpos H _ (dzq h)) (kpos H _ (dzq (dsw h)))) (by
    --> ⊢ IndexLE D (fun f => Q2 t f f - 0.9 * …) 1
    refine .of_conditions subD {()} (fun _ => S (ten (ob 0) (ob 0))) (fun _ _ => fS.d.linear _ (dten (dob 0) (dob 0))) (by simp) fun f h z => ?_
    --> hf : D f✝;  h : D f;  z : ∀ a ∈ {()}, S (ten (ob 0) (ob 0)) f = 0
    --> ⊢ 0 ≤ Q2 t f f - 0.9 * BB (fun f g => k1 (ob 0) 7 3 (gp 0) (op 2 7) (zq (ob 0) f) (zq (ob 0) g)) f f
    have z := z () (by simp)
    --> z : S (ten (ob 0) (ob 0)) f = 0
    have b := (uk (dob 0) _ _ _ _).pos (onek (t := 3) (by decide) (by decide) o)
    --> b : ∀ (f : Config 2 → ℝ), D f → 0 ≤ kA (ob 0) (7 + 10 * tp t 0) (3 + 10 * tp t 1) (5 * (tp t 4 - cnu t - 1.8 * gp 0)) (op 3 7) f f
    have b1 := b f h; have b2 := b _ (dsw h)
    --> b1 : 0 ≤ kA (ob 0) (7 + 10 * tp t 0) (3 + 10 * tp t 1) (5 * (tp t 4 - cnu t - 1.8 * gp 0)) (op 3 7) f f
    --> b2 : 0 ≤ kA (ob 0) (7 + 10 * tp t 0) (3 + 10 * tp t 1) (5 * (tp t 4 - cnu t - 1.8 * gp 0)) (op 3 7) (sw f) (sw f)
    have c1 := K.bessel1 (kpos H) (dob 0) np1 h; have c2 := K.bessel1 (kpos H) (dob 0) np1 (dsw h)
    --> c1 : k1 (ob 0) 7 3 (gp 0) (op 2 7) (red (ob 0) f) (red (ob 0) f) ≤ kA (ob 0) 7 3 (gp 0) (op 2 7) f f
    --> c2 : k1 (ob 0) 7 3 (gp 0) (op 2 7) (red (ob 0) (sw f)) (red (ob 0) (sw f)) ≤ kA (ob 0) 7 3 (gp 0) (op 2 7) (sw f) (sw f)
    have d := mul_le_mul_of_nonneg_left (pair_le 1 (χ := fun _ => ob 0) (fun _ => dob 0) (fun x => by simp [np1]) h) n0
    --> d : cnu t * (∑ i ∈ range 1, NN (ob 0) f f + ∑ i ∈ range 1, NN (ob 0) (sw f) (sw f)) ≤ cnu t * (S f f + ∑ i ∈ range 1, ∑ j ∈ range 1, S (ten (ob 0) (ob 0)) f ^ 2)
    simp only [Q2, hh_eq, BB, zq, ← S_ten p p h.r, ← S_ten' p p h.r, z, zero_smul, sub_zero, nao, h0, if_false, sum_range_one, w2, if_true, q0, kA, hx, hA, S_sw, cnu] at b1 b2 c1 c2 d ⊢
    --> b1 : 0 ≤ TA f f - (7 + 10 * tp t 0) * VA RN f f - (3 + 10 * tp t 1) * VA RL f f + 5 * (tp t 4 - (0.9 * op 2 7 + 0.1 * op 3 7 - wp t) - 1.8 * gp 0) * S f f + op 3 7 * NN (ob 0) f f
    --> c1 : … ≤ TA f f - 7 * VA RN f f - 3 * VA RL f f + gp 0 * S f f + op 2 7 * NN (ob 0) f f
    --> b2 : 0 ≤ TA (sw f) (sw f) - (7 + 10 * tp t 0) * VA RN (sw f) (sw f) - (3 + 10 * tp t 1) * VA RL (sw f) (sw f) + 5 * (tp t 4 - (0.9 * op 2 7 + 0.1 * op 3 7 - wp t) - 1.8 * gp 0) * S f f + op 3 7 * NN (ob 0) (sw f) (sw f)
    --> c2 : … ≤ TA (sw f) (sw f) - 7 * VA RN (sw f) (sw f) - 3 * VA RL (sw f) (sw f) + gp 0 * S f f + op 2 7 * NN (ob 0) (sw f) (sw f)
    --> d : (0.9 * op 2 7 + 0.1 * op 3 7 - wp t) * (NN (ob 0) f f + NN (ob 0) (sw f) (sw f)) ≤ (0.9 * op 2 7 + 0.1 * op 3 7 - wp t) * (S f f + 0 ^ 2)
    --> ⊢ 0 ≤ TA f f - (7 + tp t 0) * VA RN f f - (3 + tp t 1) * VA RL f f + tp t 4 / 2 * S f f + (TA (sw f) (sw f) - (7 + tp t 0) * VA RN (sw f) (sw f) - (3 + tp t 1) * VA RL (sw f) (sw f) + tp t 4 / 2 * S f f) + 0 * V WW f f + wp t * (NN (ob 0) f f + NN (ob 0) (sw f) (sw f)) - 0.9 * (k1 (ob 0) 7 3 (gp 0) (op 2 7) (red (ob 0) f) (red (ob 0) f) + k1 (ob 0) 7 3 (gp 0) (op 2 7) (red (ob 0) (sw f)) (red (ob 0) (sw f)))
    linarith) (by
    --> ⊢ Phi t + 12.6 * BB (fun f g => k1 (ob 0) 7 3 (gp 0) (op 2 7) (zq (ob 0) f) (zq (ob 0) g)) (FF t) (FF t) < 0
    have d := dred p (dFF t)
    --> d : D (red (ob 0) (FF t))
    have z (m) (h : m < 2) : ZQ t m = Bm m (zq (ob 0) (FF t)) (zq (ob 0) (FF t)) := by
      have := (fB m).sq2 1 (-S (ob 0) (red (ob 0) (FF t))) d (dob 0)
      --> this : Bm m (1 • red (ob 0) (FF t) + -S (ob 0) (red (ob 0) (FF t)) • ob 0) (1 • red (ob 0) (FF t) + -S (ob 0) (red (ob 0) (FF t)) • ob 0) = 1 ^ 2 * Bm m (red (ob 0) (FF t)) (red (ob 0) (FF t)) + 2 * 1 * -S (ob 0) (red (ob 0) (FF t)) * Bm m (red (ob 0) (FF t)) (ob 0) + (-S (ob 0) (red (ob 0) (FF t))) ^ 2 * Bm m (ob 0) (ob 0)
      rw [one_smul, neg_smul, ← sub_eq_add_neg] at this
      --> this : Bm m (red (ob 0) (FF t) - S (ob 0) (red (ob 0) (FF t)) • ob 0) (red (ob 0) (FF t) - S (ob 0) (red (ob 0) (FF t)) • ob 0) = …
      rw [zq, this, ZQ, ZA_eq ht h0 (by omega) (by simp [nao, h0]), ZB_eq ht, ZB_eq ht, OS_eq h, S_comm, show Bm 0 = S from rfl]; /-> ⊢ Bm m (red (ob 0) (FF t)) (red (ob 0) (FF t)) - 2 * S (red (ob 0) (FF t)) (ob 0) * Bm m (red (ob 0) (FF t)) (ob 0) + S (red (ob 0) (FF t)) (ob 0) ^ 2 * Bm m (ob 0) (ob 0) = 1 ^ 2 * Bm m (red (ob 0) (FF t)) (red (ob 0) (FF t)) + 2 * 1 * -S (red (ob 0) (FF t)) (ob 0) * Bm m (red (ob 0) (FF t)) (ob 0) + (-S (red (ob 0) (FF t)) (ob 0)) ^ 2 * Bm m (ob 0) (ob 0) -/ ring
    have o : S (ob 0) (zq (ob 0) (FF t)) = 0 := by rw [zq, fS.sr p d.r (subR.sm _ p), fS.mr _ p p, np1]; /-> ⊢ S (ob 0) (red (ob 0) (FF t)) - S (ob 0) (red (ob 0) (FF t)) * 1 = 0 -/ ring
    simp only [Numerics.val, z 0 two_pos, z 1 one_lt_two, Bm, if_true, one_ne_zero, if_false] at v
    --> v : Phi t + 25.2 * (T1 (zq (ob 0) (FF t)) (zq (ob 0) (FF t)) + gp 0 * S (zq (ob 0) (FF t)) (zq (ob 0) (FF t))) < 0
    simp only [BB, FF_sw ht, k1, h1, o]
    linarith [iv_nn RN (zq (ob 0) (FF t)), iv_nn RL (zq (ob 0) (FF t))]) (by linarith) hf
  --> g : 0 ≤ BB (hA 7 3 0) f f + V WW f f + (tp t 4 + tp t 5) * S f f + ∑ a ∈ range (nao t), (w2 t a + ea t a) * BB (NN (ob a)) f f + tp t 6 * S (ten (ob (vi t)) (ob (vi t))) f ^ 2 - 0.84 * BB (fun f g => k1 (ob 0) 7 3 (gp 0) (op 2 7) (zq (ob 0) f) (zq (ob 0) g)) f f
  have x := mul_le_mul_of_nonneg_right a2 (NN_nn (ob 0) f)
  --> x : (wp t + ea t 0) * BB (NN (ob 0)) f f ≤ (op 2 7 + gp 1 - cs t) * BB (NN (ob 0)) f f
  simp only [nao, vi, h0, if_false, sum_range_one, w2, if_true, BB, kA, hA, S_sw] at g x ⊢
  --> x : (wp t + ea t 0) * (NN (ob 0) f f + NN (ob 0) (sw f) (sw f)) ≤ (op 2 7 + gp 1 - cs t) * (NN (ob 0) f f + NN (ob 0) (sw f) (sw f))
  --> g : 0 ≤ TA f f - 7 * VA RN f f - 3 * VA RL f f + 0 * S f f + (TA (sw f) (sw f) - 7 * VA RN (sw f) (sw f) - 3 * VA RL (sw f) (sw f) + 0 * S f f) + V WW f f + (tp t 4 + tp t 5) * S f f + (wp t + ea t 0) * (NN (ob 0) f f + NN (ob 0) (sw f) (sw f)) + tp t 6 * S (ten (ob 0) (ob 0)) f ^ 2 - 0.84 * (k1 (ob 0) 7 3 (gp 0) (op 2 7) (zq (ob 0) f) (zq (ob 0) f) + k1 (ob 0) 7 3 (gp 0) (op 2 7) (zq (ob 0) (sw f)) (zq (ob 0) (sw f)))
  --> ⊢ (long)
  linarith [mul_le_mul_of_nonneg_right a1 (S_nn f), mul_le_mul_of_nonneg_right a3 (sq_nonneg (S (ten (ob 0) (ob 0)) f))]
lemma count : IndexLE D (fun f => Q2 0 f f) 1 := by
  obtain ⟨-, G, ⟨q, n, o⟩, P, -⟩ := H
  --> G : psd nx fun i j => ↑(if i = j then 1 else 0) - OS 0 (na + i) (na + j);  q : 0 < tp 0 3
  --> n : 0 ≤ op 5 7
  --> o : 7 + tp 0 0 ≤ op 5 1 - op 5 4 ∧ 3 + tp 0 1 ≤ op 5 2 - op 5 5 ∧ op 5 3 + op 5 6 ≤ (tp 0 4 - op 5 7) / 2
  --> P : psd (nx * nx) fun i j => (2 * vC i j - 1 / tp 0 3 * ∑ k ∈ range (nx * nx), vC i k * ∑ l ∈ range (nx * nx), vC j l * RX k l - if i = j then op 5 7 else 0) + vz i * vz j
  let X i := ten (ob (na+i/nx)) (ob (na+i%nx))
  have rX i : Rapid (X i) := rtt _ _
  have R (i j) : RX i j = V (ds 4) (X i) (X j) := by
    simp only [X, ten_ob, (fV (wds 4)).LR rg2 rg2]; refine sum_congr rfl fun p _ => ?_
    --> p : ℕ;  x✝ : p ∈ range (nc * nc)
    --> ⊢ (if xpc i p = 0 then 0 else xpc i p * ∑ q ∈ range (nc * nc), zK (xpc j q) 4 4 p q) = pc (na + i / nx) (na + i % nx) p * ∑ j_1 ∈ range (nc * nc), pc (na + j / nx) (na + j % nx) j_1 * V (ds 4) (g2 p) (g2 j_1)
    rw [ite_eq_right_iff.2 (fun h => by simp [h])]; /-> ⊢ xpc i p * ∑ q ∈ range (nc * nc), zK (xpc j q) 4 4 p q = pc (na + i / nx) (na + i % nx) p * ∑ j_1 ∈ range (nc * nc), pc (na + j / nx) (na + j % nx) j_1 * V (ds 4) (g2 p) (g2 j_1) -/ simp only [zK_eq, K2_4, xpc]
  simp only [R, ← (fV (wds 4)).LR rX rX, OS_0] at P G
  --> P : psd (nx * nx) fun i j => (2 * vC i j - 1 / tp 0 3 * V (ds 4) (lin (nx * nx) (vC i) X) (lin (nx * nx) (vC j) X) - if i = j then op 5 7 else 0) + vz i * vz j
  --> G : psd nx fun i j => ↑(if i = j then 1 else 0) - S (ob (na + i)) (ob (na + j))
  push_cast at G
  --> G : psd nx fun i j => (if i = j then 1 else 0) - S (ob (na + i)) (ob (na + j))
  refine .of_psd subD (n := nx*nx) (ℓ := fun i => S (X i)) (z := fun _ => vz) (M := fun i j => 2*vC i j - 1/tp 0 3*V (ds 4) (lin (nx*nx) (vC i) X) (lin (nx*nx) (vC j) X) - if i = j then op 5 7 else 0)
    (fun i _ => fS.d.linear _ (dten (dob _) (dob _))) (fun f h => ?_) (by simpa only [sum_range_one] using P)
  --> f : Config 2 → ℝ;  h : D f
  --> ⊢ (quad (nx * nx) (fun i j => 2 * vC i j - 1 / tp 0 3 * V (ds 4) (lin (nx * nx) (vC i) X) (lin (nx * nx) (vC j) X) - if i = j then op 5 7 else 0) fun i => S (X i) f) ≤ Q2 0 f f
  have b := ((uh _ _ _).add (Up.sum (range (nw 5)) fun a => (uN (rob a)).mul (wo 5 a))).pos (one (t := 5) (by decide) (by decide) o)
  --> b : ∀ (f : Config 2 → ℝ), D f → 0 ≤ hA (7 + tp 0 0) (3 + tp 0 1) ((tp 0 4 - op 5 7) / 2) f f + ∑ i ∈ range (nw 5), wo 5 i * NN (ob i) f f
  have s (g : ℕ → ℝ) : ∑ a ∈ range (nw 5), wo 5 a*g a = ∑ a ∈ range na, w2 0 a*g a + op 5 7*∑ a ∈ range nx, g (na+a) := by
    rw [show nw 5 = na+nx from rfl, sum_range_add, mul_sum]; /-> ⊢ ∑ x ∈ range na, wo 5 x * g x + ∑ x ∈ range nx, wo 5 (na + x) * g (na + x) = ∑ a ∈ range na, w2 0 a * g a + ∑ i ∈ range nx, op 5 7 * g (na + i) -/ congr 1 <;> refine sum_congr rfl fun a h => ?_ <;> simp [wo, mem_range.1 h]
  have b1 := b f h; have b2 := b _ (dsw h)
  --> b1 : 0 ≤ hA (7 + tp 0 0) (3 + tp 0 1) ((tp 0 4 - op 5 7) / 2) f f + ∑ i ∈ range (nw 5), wo 5 i * NN (ob i) f f
  --> b2 : 0 ≤ hA (7 + tp 0 0) (3 + tp 0 1) ((tp 0 4 - op 5 7) / 2) (sw f) (sw f) + ∑ i ∈ range (nw 5), wo 5 i * NN (ob i) (sw f) (sw f)
  have d := mul_le_mul_of_nonneg_left (pair_le nx (χ := fun i => ob (na+i)) (fun _ => dob _) G h) n
  --> d : op 5 7 * (∑ i ∈ range nx, NN (ob (na + i)) f f + ∑ i ∈ range nx, NN (ob (na + i)) (sw f) (sw f)) ≤ op 5 7 * (S f f + ∑ i ∈ range nx, ∑ j ∈ range nx, S (ten (ob (na + j)) (ob (na + i))) f ^ 2)
  rw [sum_comm, ← sum_range_div_mod] at d
  --> d : … ≤ op 5 7 * (S f f + ∑ p ∈ range (nx * nx), S (ten (ob (na + p / nx)) (ob (na + p % nx))) f ^ 2)
  have rl i : Rapid (lin (nx*nx) (vC i) X) := subR.li rX
  have r : Rapid (lin (nx*nx) (fun i => S (X i) f) fun i => lin (nx*nx) (vC i) X) := subR.li rl
  have c := coul (wds 4) (wdi 4) (pds (by decide)) q 0 h.r (subR.sm (-1) r) h.r
  rw [fS.ml _ h.r r, (fV (wds 4)).ml _ (subR.sm _ r) r, (fV (wds 4)).mr _ r r, fS.L rl h.r, show V (fun x => 1/ds 4 x) f f = V WW f f from (di_eq f f).2.2.2.2] at c
  --> c : 2 * (0 * V WW f f - -1 * ∑ i ∈ range (nx * nx), S (X i) f * S (lin (nx * nx) (vC i) X) f) - (0 ^ 2 / tp 0 3 * V WW f f - 2 * (0 / tp 0 3) * S f (-1 • lin (nx * nx) (fun i => S (X i) f) fun i => lin (nx * nx) (vC i) X) + 1 / tp 0 3 * (-1 * (-1 * V (ds 4) (lin (nx * nx) (fun i => S (X i) f) fun i => lin (nx * nx) (vC i) X) (lin (nx * nx) (fun i => S (X i) f) fun i => lin (nx * nx) (vC i) X)))) ≤ tp 0 3 * V WW f f
  simp only [fS.L rX h.r] at c
  --> c : 2 * (0 * V WW f f - -1 * ∑ x ∈ range (nx * nx), S (X x) f * ∑ i ∈ range (nx * nx), vC x i * S (X i) f) - … ≤ tp 0 3 * V WW f f
  simp only [quad_sub, quad_mul, quad_dg, (fV (wds 4)).Q rl rl]
  --> ⊢ (2 * quad (nx * nx) vC fun i => S (X i) f) - 1 / tp 0 3 * V (ds 4) (lin (nx * nx) (fun i => S (X i) f) fun i => lin (nx * nx) (vC i) X) (lin (nx * nx) (fun i => S (X i) f) fun i => lin (nx * nx) (vC i) X) - op 5 7 * ∑ i ∈ range (nx * nx), S (X i) f ^ 2 ≤ Q2 0 f f
  simp only [s, quad, mul_assoc, ← mul_sum, Q2, nao, if_true, hh_eq, BB, hx, hA, S_sw, mul_add, sum_add_distrib, X] at b1 b2 c ⊢
  --> b1 : 0 ≤ TA f f - (7 + tp 0 0) * VA RN f f - (3 + tp 0 1) * VA RL f f + (tp 0 4 - op 5 7) / 2 * S f f + (∑ a ∈ range na, w2 0 a * NN (ob a) f f + op 5 7 * ∑ a ∈ range nx, NN (ob (na + a)) f f)
  --> b2 : 0 ≤ TA (sw f) (sw f) - (7 + tp 0 0) * VA RN (sw f) (sw f) - (3 + tp 0 1) * VA RL (sw f) (sw f) + (tp 0 4 - op 5 7) / 2 * S f f + (∑ a ∈ range na, w2 0 a * NN (ob a) (sw f) (sw f) + op 5 7 * ∑ a ∈ range nx, NN (ob (na + a)) (sw f) (sw f))
  --> ⊢ (long)
  linear_combination b1+b2+c+d
theorem lower (C : Cov.Facts) : Claim (gp 4+10) := by
  obtain ⟨⟨a, b, c, d⟩, e, -⟩ := H.2.2.2.2.2
  --> a : Phi 0 < 0;  b : tp 0 3 + tp 0 2 ≤ 1;  c : OS 0 (na + nx) (na + nx) ≤ 1
  --> d : tp 0 4 + tp 0 5 + 2 * cmis 0 + 2 * cmis 1 ≤ gp 3 - 2 * gp 0 - gp 4 - 2 * op 2 7 - tp 0 6
  --> e : 0 ≤ gp 1 ∧ 0 ≤ gp 2 ∧ 0 ≤ tp 0 6 ∧ gp 2 ≤ 4 * -gp 0 - gp 4 ∧ gp 1 + 2 * (1 / 2 * cde 0) + 0.34 * cde 1 ≤ 4 * -gp 0 - gp 4 - op 2 7
  refine reduction (dob 0) np1 (dob (na+nx)) (by rwa [← OS_0]) (um 0) (um 1) (gp 0) (op 2 7) 0.34 (1/2*cde 0) (0.34*cde 1) (gp 1) (gp 2) (gp 3) (tp 0 6) (gp 4) (kpos H)
    (by simpa only [Nat.cast_zero, cde] using cov C two_pos (gp 0) (op 2 7) (1/2) (by norm_num) (by norm_num [kap]))
    (by simpa only [Nat.cast_one, cde] using cov C one_lt_two (gp 0) (op 2 7) 0.34 (by norm_num) (by norm_num [kap]))
    (core H (t := 1) (by decide) (by decide)) (core H (t := 2) (by decide) (by decide)) (fun f h z0 z1 => ?_) ⟨by norm_num, by convert e <;> norm_num⟩
  --> f : Config 2 → ℝ;  h : D f;  z0 : red (ob 0) f = 0;  z1 : red (ob 0) (sw f) = 0
  --> ⊢ 0 ≤ BB (kA (ob 0) 7 3 (gp 0) (op 2 7)) f f + V WW f f + BB (mA 0) f f + BB (mA 1) f f + tp 0 6 * S (ten (ob (na + nx)) (ob (na + nx))) f ^ 2 + (gp 3 - 4 * gp 0 - gp 4 - 2 * op 2 7 - tp 0 6) * S f f
  have g := goer (t := 0) (by decide) (fS.d.mul 0) (by simp) (by simpa using count H) (by simpa using a) b h
  --> g : 0 ≤ BB (hA 7 3 0) f f + V WW f f + (tp 0 4 + tp 0 5) * S f f + ∑ a ∈ range (nao 0), (w2 0 a + ea 0 a) * BB (NN (ob a)) f f + tp 0 6 * S (ten (ob (vi 0)) (ob (vi 0))) f ^ 2 - 0.84 * (0 * S f f)
  have N0 : NN (ob 0) f f = 0 := by rw [NN, z1, S0]
  have N1 : NN (ob 0) (sw f) (sw f) = 0 := by rw [NN, sw_sw, z0, S0]
  rw [show nao 0 = 1+nm 0+nm 1 from rfl, sum_range_add, sum_range_add] at g
  --> g : 0 ≤ … + (∑ x ∈ range 1, (w2 0 x + ea 0 x) * BB (NN (ob x)) f f + ∑ x ∈ range (nm 0), (w2 0 (1 + x) + ea 0 (1 + x)) * BB (NN (ob (1 + x))) f f + ∑ x ∈ range (nm 1), (w2 0 (1 + nm 0 + x) + ea 0 (1 + nm 0 + x)) * BB (NN (ob (1 + nm 0 + x))) f f) + … - 0.84 * (0 * S f f)
  simp [BB, N0, N1, w2, vi, sum_add_distrib, hA, S_sw] at g
  --> g : 0 ≤ TA f f - 7 * VA RN f f - 3 * VA RL f f + (TA (sw f) (sw f) - 7 * VA RN (sw f) (sw f) - 3 * VA RL (sw f) (sw f)) + V WW f f + (tp 0 4 + tp 0 5) * S f f + (∑ x ∈ range (nm 0), NN (ob (1 + x)) f f + ∑ x ∈ range (nm 0), NN (ob (1 + x)) (sw f) (sw f) + (∑ x ∈ range (nm 1), NN (ob (1 + nm 0 + x)) f f + ∑ x ∈ range (nm 1), NN (ob (1 + nm 0 + x)) (sw f) (sw f))) + tp 0 6 * S (ten (ob (na + nx)) (ob (na + nx))) f ^ 2
  simp [BB, kA, mA, mo, N0, N1, hA, S_sw]
  linarith [mul_le_mul_of_nonneg_right d (S_nn f)]
end LN
end
end

-- Module Upp
def Upp.Facts : Prop :=
  (∀ «g» : ℕ, «g» < (Numerics.«nu») → ((∀ «i» : ℕ, «i» < (4 : ℕ) → (∀ «j» : ℕ, «j» < (4 : ℕ) → ((Numerics.«uA» «g» «i» «j») = (Numerics.«uA» «g» «j» «i»)))) ∧ (Numerics.psd (4 : ℕ) fun «i» «j» : ℕ => ((Numerics.«uA» «g» «i» «j») - (if («i» = «j») then (0.001 : ℝ) else (0 : ℝ)))))) ∧
  (((∑ «g» ∈ Finset.range (Numerics.«nu»), (Numerics.«urow» «g»))) < (0 : ℝ)) ∧
  (∀ «g» : ℕ, «g» < (Numerics.«nu») → (∀ «i» : ℕ, «i» < (4 : ℕ) → (((Numerics.«uz» ((Numerics.«nu») + «g») «i») = (Numerics.«uz» «g» ((«i» + (2 : ℕ)) % (4 : ℕ)))) ∧ (∀ «j» : ℕ, «j» < (4 : ℕ) → ((Numerics.«uA» ((Numerics.«nu») + «g») «i» «j») = (Numerics.«uA» «g» ((«i» + (2 : ℕ)) % (4 : ℕ)) ((«j» + (2 : ℕ)) % (4 : ℕ)))))))) ∧
  True
section
noncomputable section
namespace LN
open Finset QM QM.ECG Numerics
def zs (z : ℕ → ℝ) (i k : ℕ) : ℝ := if k < 2 then 0 else z i
def g4 (g : ℕ) := gauss (square 4 (uA g)) (points 4 (zs (uz g)))
def QU (f g : Config 4 → ℝ) := form (molecule 4 2 nuclei) f g - uE*∫ x, f x*g x
lemma uel_eq {g h} (a : (square 4 (uA g)).PosDef) (b : (square 4 (uA h)).PosDef) (p) :
    uel g h p = QU (g4 g) fun x => g4 h (x ∘ (spinPerm 4 2 p).symm) := by
  obtain ⟨c, e⟩ := permute_tables b (q := upm p) (spinPerm_val (up := 2) p) (zs (uz h))
  --> c : (square 4 fun i j => uA h (upm p i) (upm p j)).PosDef
  --> e : ∀ (x : Fin 4 → Space), gauss (square 4 (uA h)) (points 4 (zs (uz h))) (x ∘ ⇑(Equiv.symm (spinPerm 4 2 p))) = gauss (square 4 fun i j => uA h (upm p i) (upm p j)) (points 4 fun i => zs (uz h) (upm p i)) x
  unfold uel; extract_lets E0 E1 E2 E3 E4 L M U
  --> E0 E1 E2 E3 E4 : ℕ → ℕ → ℝ;  L M U : ℕ → ℝ  ⊢ (long)
  obtain ⟨e1, e2, e3, e4⟩ := of_tables a c (zs (uz g)) (fun i => zs (uz h) (upm p i)) E0 E4 (zs M) rfl rfl (by
    --> ⊢ zs M = fun i k => ∑ j ∈ range 4, E4 i j * ∑ l ∈ range 4, (uA g j l * zs (uz g) l k + uA h (upm p j) (upm p l) * zs (uz h) (upm p l) k)
    ext i k; by_cases q : k < 2 <;> simp only [zs, q, if_true, if_false]; simp; /-> i k : ℕ;  q : ¬k < 2  ⊢ M i = ∑ x ∈ range 4, E4 i x * ∑ x_1 ∈ range 4, (uA g x x_1 * uz g x_1 + uA h (upm p x) (upm p x_1) * uz h (upm p x_1)) -/ rfl)
  --> e1 : (square 4 (uA g) + square 4 fun i j => uA h (upm p i) (upm p j))⁻¹ = square 4 E4
  --> e2 : centre (square 4 (uA g)) (square 4 fun i j => uA h (upm p i) (upm p j)) (points 4 (zs (uz g))) (points 4 fun i => zs (uz h) (upm p i)) = points 4 (zs M)
  --> e3 : overlap (square 4 (uA g)) (square 4 fun i j => uA h (upm p i) (upm p j)) (points 4 (zs (uz g))) (points 4 fun i => zs (uz h) (upm p i)) = Real.exp (∑ i ∈ range 4, ∑ k ∈ range 3, (zs (uz g) i k - zs (uz h) (upm p i) k) * ∑ j ∈ range 4, uA g i j * (zs M j k - zs (uz g) j k)) * √(Real.pi ^ 4 / ∏ k ∈ range 4, eliminate E0 k k k) ^ 3
  --> e4 : ∀ (i : Fin 4), kineticRatio (square 4 (uA g)) (square 4 fun i j => uA h (upm p i) (upm p j)) (points 4 (zs (uz g))) (points 4 fun i => zs (uz h) (upm p i)) i = 3 * ∑ j ∈ range 4, uA g (↑i) j * ∑ l ∈ range 4, E4 j l * uA h (upm p ↑i) (upm p l) - 2 * ∑ k ∈ range 3, (∑ j ∈ range 4, uA g (↑i) j * (zs M j k - zs (uz g) j k)) ^ 2
  --> ⊢ (long)
  have pk := (a.add c).inv
  --> pk : (square 4 (uA g) + square 4 fun i j => uA h (upm p i) (upm p j))⁻¹.PosDef  ⊢ (long)
  have n : nuclearRepulsion nuclei = 10 := by
    have : ‖RN-RL‖ = 2.1 := by rw [← sq_eq_sq₀ (norm_nonneg _) (by norm_num), nsq]; simp [Fin.sum_univ_three, RN, RL]; norm_num
    rw [show nuclei = [(7,RN),(3,RL)] from rfl]; simp [nuclearRepulsion, this]; /-> ⊢ 7 * 3 / 2.1 = 10 -/ norm_num
  have d : ∏ k ∈ range 4, eliminate E0 k k k = E0 0 0*E1 1 1*E2 2 2*E3 3 3 := by simp only [prod_range_succ, prod_range_zero, one_mul]; /-> ⊢ eliminate E0 0 0 0 * eliminate E0 1 1 1 * eliminate E0 2 2 2 * eliminate E0 3 3 3 = E0 0 0 * E1 1 1 * E2 2 2 * E3 3 3 -/ rfl
  simp only [QU, g4, e]
  rw [form_gauss (Weight.molecule _ _) a c, integral_gauss_mul a c, avg_molecule pk, e1, e2, e3, n, d, mul_comm uE, ← mul_sub, ← add_assoc]
  clear_value M E4 E3 E2 E1 E0
  have s3 (f : ℕ → ℝ) : ∑ k ∈ range 3, f k = f 0+f 1+f 2 := by simp [sum_range_succ]
  congr 1
  --> ⊢ Real.exp (∑ i ∈ range 4, (uz g i - uz h (upm p i)) * U i) * √(Real.pi ^ 4 / (E0 0 0 * E1 1 1 * E2 2 2 * E3 3 3)) ^ 3 = Real.exp (∑ i ∈ range 4, ∑ k ∈ range 3, (zs (uz g) i k - zs (uz h) (upm p i) k) * ∑ j ∈ range 4, uA g i j * (zs M j k - zs (uz g) j k)) * √(Real.pi ^ 4 / (E0 0 0 * E1 1 1 * E2 2 2 * E3 3 3)) ^ 3
  · simp [s3, zs, U]
  congr 3
  --> ⊢ ∑ i ∈ range 4, (3 * ∑ j ∈ range 4, uA g i j * ∑ l ∈ range 4, E4 j l * uA h (upm p i) (upm p l) - 2 * U i ^ 2) = ∑ i, kineticRatio (square 4 (uA g)) (square 4 fun i j => uA h (upm p i) (upm p j)) (points 4 (zs (uz g))) (points 4 fun i => zs (uz h) (upm p i)) i / (molecule 4 2 nuclei).mass i
  · rw [Finset.sum_range]; refine sum_congr rfl fun i _ => ?_; rw [e4]; /-> i : Fin 4;  x✝ : i ∈ univ  ⊢ 3 * ∑ j ∈ range 4, uA g (↑i) j * ∑ l ∈ range 4, E4 j l * uA h (upm p ↑i) (upm p l) - 2 * U ↑i ^ 2 = (3 * ∑ j ∈ range 4, uA g (↑i) j * ∑ l ∈ range 4, E4 j l * uA h (upm p ↑i) (upm p l) - 2 * ∑ k ∈ range 3, (∑ j ∈ range 4, uA g (↑i) j * (zs M j k - zs (uz g) j k)) ^ 2) / (molecule 4 2 nuclei).mass i -/ simp [s3, zs, U, molecule]
  · rw [Finset.sum_range, show nuclei = [(7,RN),(3,RL)] from rfl, ← cz0, ← cz2]; refine sum_congr rfl fun i _ => ?_
    --> i : Fin 4;  x✝ : i ∈ univ  ⊢ (long)
    rw [← Nat.Iio_eq_range, ← Fin.map_valEmbedding_Iio, sum_map]
    simp [nsq, Fin.sum_univ_three, points, zs, pt, square, cz]
def fp : Equiv.Perm (Fin 4) := ⟨![2,3,0,1], ![2,3,0,1], by decide, by decide⟩
def fl (f : Config 4 → ℝ) (x : Config 4) := f (x ∘ fp)
lemma fl_fl (f) : fl (fl f) = f := by ext x; unfold fl; congr 1; funext i; /-> x : Config 4;  i : Fin 4  ⊢ ((x ∘ ⇑fp) ∘ ⇑fp) i = x i -/ fin_cases i <;> rfl
lemma QU_fl (f g) : QU (fl f) (fl g) = QU f g := by
  unfold QU fl; rw [int_perm fp fun x => f x*g x]; congr 1
  --> ⊢ (form (molecule 4 2 nuclei) (fun x => f (x ∘ ⇑fp)) fun x => g (x ∘ ⇑fp)) = form (molecule 4 2 nuclei) f g
  unfold form; rw [← int_perm fp (fun x => ∑ i, ∑ k, pd (unitOf i k) f x*pd (unitOf i k) g x/_+_)]
  congr 1; ext x; simp only [molecule_potential_comp, pd_perm]; congr 1
  --> x : Config 4
  --> ⊢ ∑ x_1, ∑ x_2, pd (unitOf x_1 x_2 ∘ ⇑fp) f (x ∘ ⇑fp) * pd (unitOf x_1 x_2 ∘ ⇑fp) g (x ∘ ⇑fp) / (2 * (molecule 4 2 nuclei).mass x_1) = ∑ i, ∑ k, pd (unitOf i k) f (x ∘ ⇑fp) * pd (unitOf i k) g (x ∘ ⇑fp) / (2 * (molecule 4 2 nuclei).mass i)
  rw [← Equiv.sum_comp fp]
  --> ⊢ ∑ i, ∑ x_1, pd (unitOf (fp i) x_1 ∘ ⇑fp) f (x ∘ ⇑fp) * pd (unitOf (fp i) x_1 ∘ ⇑fp) g (x ∘ ⇑fp) / (2 * (molecule 4 2 nuclei).mass (fp i)) = …
  have this (i : Fin 4) (k : Fin 3) : unitOf (fp i) k ∘ fp = unitOf i k := by funext j; /-> j : Fin 4  ⊢ (unitOf (fp i) k ∘ ⇑fp) j = unitOf i k j -/ simp [unitOf, Pi.single_apply]
  simp only [this]; /-> ⊢ ∑ x_1, ∑ x_2, pd (unitOf x_1 x_2) f (x ∘ ⇑fp) * pd (unitOf x_1 x_2) g (x ∘ ⇑fp) / (2 * (molecule 4 2 nuclei).mass (fp x_1)) = … -/ rfl
lemma anti_fl (f) : antisym 2 (fl f) = fl (antisym 2 f) := by
  have h (p q) (e : ∀ i, (spinPerm 4 2 p).symm (fp i) = fp ((spinPerm 4 2 q).symm i)) (x : Config 4) : (x ∘ (spinPerm 4 2 p).symm) ∘ fp = (x ∘ fp) ∘ (spinPerm 4 2 q).symm := by
    funext i; /-> i : Fin 4  ⊢ ((x ∘ ⇑(Equiv.symm (spinPerm 4 2 p))) ∘ ⇑fp) i = ((x ∘ ⇑fp) ∘ ⇑(Equiv.symm (spinPerm 4 2 q))) i -/ simp [e]
  ext x; simp only [antisym, fl, show qm_perms 4 2 = 4 by simp [qm_perms, qm_choices], sum_range_succ, sum_range_zero,
    h 0 0 (by decide +kernel), h 1 2 (by decide +kernel), h 2 1 (by decide +kernel), h 3 3 (by decide +kernel)]
  --> x : Config 4  ⊢ (long)
  simp [qm_perm_sign, qm_choices]; /-> ⊢ f ((x ∘ ⇑fp) ∘ ⇑(Equiv.symm (spinPerm 4 2 0))) + -f ((x ∘ ⇑fp) ∘ ⇑(Equiv.symm (spinPerm 4 2 2))) + -f ((x ∘ ⇑fp) ∘ ⇑(Equiv.symm (spinPerm 4 2 1))) = f ((x ∘ ⇑fp) ∘ ⇑(Equiv.symm (spinPerm 4 2 0))) + -f ((x ∘ ⇑fp) ∘ ⇑(Equiv.symm (spinPerm 4 2 1))) + -f ((x ∘ ⇑fp) ∘ ⇑(Equiv.symm (spinPerm 4 2 2))) -/ ring
lemma QU_comm (f g) : QU f g = QU g f := by simp only [QU, form_comm (φ := f), mul_comm (f _)]
theorem upper (H : Upp.Facts) : quantity < uE := by
  have p (g) (h : g < nu) : (square 4 (uA g)).PosDef := posDef_square (ε := 0.001) (by norm_num) (H.1 g h).1 (by convert (H.1 g h).2 <;> norm_num)
  have q (g) (h : g < nu) : (square 4 (uA (nu+g))).PosDef ∧ g4 (nu+g) = fl (g4 g) := by
    obtain ⟨a, b⟩ := permute_tables (p g h) (σ := fp) (q := fun i => (i+2)%4) (by decide) (zs (uz g))
    --> a : (square 4 fun i j => uA g ((i + 2) % 4) ((j + 2) % 4)).PosDef
    --> b : ∀ (x : Fin 4 → Space), gauss (square 4 (uA g)) (points 4 (zs (uz g))) (x ∘ ⇑(Equiv.symm fp)) = gauss (square 4 fun i j => uA g ((i + 2) % 4) ((j + 2) % 4)) (points 4 fun i => zs (uz g) ((i + 2) % 4)) x
    have e : square 4 (uA (nu+g)) = square 4 fun i j => uA g ((i+2)%4) ((j+2)%4) := by ext i j; /-> i j : Fin 4  ⊢ square 4 (uA (nu + g)) i j = square 4 (fun i j => uA g ((i + 2) % 4) ((j + 2) % 4)) i j -/ exact (H.2.2.1 g h i i.2).2 j j.2
    refine ⟨e ▸ a, funext fun x => Eq.trans ?_ (b x).symm⟩
    --> x : Config 4
    --> ⊢ g4 (nu + g) x = gauss (square 4 fun i j => uA g ((i + 2) % 4) ((j + 2) % 4)) (points 4 fun i => zs (uz g) ((i + 2) % 4)) x
    rw [g4, e]; congr 1; ext i k; /-> i : Fin 4;  k : Fin 3  ⊢ (points 4 (zs (uz (nu + g))) i).ofLp k = (points 4 (fun i => zs (uz g) ((i + 2) % 4)) i).ofLp k -/ simp [points, zs, (H.2.2.1 g h i i.2).1]
  have w := Weight.molecule (N := 4) 2 nuclei
  --> w : Weight (molecule 4 2 nuclei).potential
  have F : IsForm Trial QU := (isL2Form_form w).shift uE
  have e (g h) (a : (square 4 (uA g)).PosDef) (b : (square 4 (uA h)).PosDef) : QU (antisym 2 (g4 g)) (antisym 2 (g4 h)) = 4*∑ p ∈ range 4, qm_perm_sign 4 2 p*uel g h p := by
    have x : Trial (g4 g) := trial_gauss a _
    have y : Trial (g4 h) := trial_gauss b _
    rw [QU, form_antisym w (fun _ _ => rfl) (fun _ _ => molecule_potential_comp ..) x y, integral_antisym x.memLp y.memLp,
      show qm_perms 4 2 = 4 by simp [qm_perms, qm_choices]]
    --> ⊢ (↑4 * ∑ p ∈ range 4, qm_perm_sign 4 2 p * form (molecule 4 2 nuclei) (g4 g) fun x => g4 h (x ∘ ⇑(Equiv.symm (spinPerm 4 2 p)))) - uE * (↑4 * ∑ p ∈ range 4, qm_perm_sign 4 2 p * ∫ (x : Config 4), g4 g x * g4 h (x ∘ ⇑(Equiv.symm (spinPerm 4 2 p)))) = …
    simp only [uel_eq a b, QU, sum_range_succ, sum_range_zero]; push_cast; ring
  let u g := antisym 2 (g4 g)+antisym 2 (g4 (nu+g))
  have t1 (g h) : Trial (antisym 2 (g4 g)) := trial_antisym 2 (trial_gauss (p g h) _)
  have t2 (g h) : Trial (antisym 2 (g4 (nu+g))) := trial_antisym 2 (trial_gauss (q g h).1 _)
  have t (g h) : Trial (u g) := F.1.ad (t1 g h) (t2 g h)
  have e' (g h) (a : g < nu) (b : h < nu) : QU (u g) (u h) = 8*∑ p ∈ range 4, qm_perm_sign 4 2 p*(uel g h p+uel g (nu+h) p) := by
    have x := e g h (p g a) (p h b); have y := e g _ (p g a) (q h b).1
    --> x : QU (antisym 2 (g4 g)) (antisym 2 (g4 h)) = 4 * ∑ p ∈ range 4, qm_perm_sign 4 2 p * uel g h p
    --> y : QU (antisym 2 (g4 g)) (antisym 2 (g4 (nu + h))) = 4 * ∑ p ∈ range 4, qm_perm_sign 4 2 p * uel g (nu + h) p
    rw [F.al (t h b) (t1 g a) (t2 g a), F.ar (t1 g a) (t1 h b) (t2 h b), F.ar (t2 g a) (t1 h b) (t2 h b)]
    --> ⊢ QU (antisym 2 (g4 g)) (antisym 2 (g4 h)) + QU (antisym 2 (g4 g)) (antisym 2 (g4 (nu + h))) + (QU (antisym 2 (g4 (nu + g))) (antisym 2 (g4 h)) + QU (antisym 2 (g4 (nu + g))) (antisym 2 (g4 (nu + h)))) = …
    simp only [(q g a).2, (q h b).2, anti_fl, QU_fl, mul_add, sum_add_distrib] at y ⊢
    --> y : QU (antisym 2 (g4 g)) (fl (antisym 2 (g4 h))) = 4 * ∑ p ∈ range 4, qm_perm_sign 4 2 p * uel g (nu + h) p
    --> ⊢ … + QU (antisym 2 (g4 g)) (fl (antisym 2 (g4 h))) + (QU (fl (antisym 2 (g4 g))) (antisym 2 (g4 h)) + QU (antisym 2 (g4 g)) (antisym 2 (g4 h))) = 8 * ∑ x ∈ range 4, qm_perm_sign 4 2 x * uel g h x + 8 * ∑ x ∈ range 4, qm_perm_sign 4 2 x * uel g (nu + h) x
    rw [← QU_fl (fl _), fl_fl]; /-> ⊢ … + (QU (antisym 2 (g4 g)) (fl (antisym 2 (g4 h))) + …) = … -/ linarith
  have x := F.expand t uc uc
  --> x : QU (∑ i ∈ range nu, uc i • u i) (∑ i ∈ range nu, uc i • u i) = ∑ i ∈ range nu, ∑ j ∈ range nu, uc i * QU (u i) (u j) * uc j
  rw [← tri_sum _ _ (fun i j => by rw [QU_comm (u i)]; /-> i j : ℕ  ⊢ uc i * QU (u j) (u i) * uc j = uc j * QU (u j) (u i) * uc i -/ ring),
    sum_congr rfl (g := fun g => 8*urow g) (fun g a => by
      --> x : … = ∑ i ∈ range nu, (uc i * QU (u i) (u i) * uc i + 2 * ∑ j ∈ range i, uc i * QU (u i) (u j) * uc j)
      --> g : ℕ;  a : g ∈ range nu
      --> ⊢ uc g * QU (u g) (u g) * uc g + 2 * ∑ j ∈ range g, uc g * QU (u g) (u j) * uc j = 8 * urow g
      have a := mem_range.1 a
      --> a : g < nu
      rw [sum_congr rfl fun j b => by rw [e' g j a ((mem_range.1 b).trans a)], e' g g a a]
      --> ⊢ uc g * (8 * ∑ p ∈ range 4, qm_perm_sign 4 2 p * (uel g g p + uel g (nu + g) p)) * uc g + 2 * ∑ j ∈ range g, uc g * (8 * ∑ p ∈ range 4, qm_perm_sign 4 2 p * (uel g j p + uel g (nu + j) p)) * uc j = 8 * urow g
      simp only [urow, mul_add (8:ℝ), mul_sum (range g)]; congr 1; ring; exact sum_congr rfl fun _ _ => by ring), ← mul_sum] at x
  --> x : QU (∑ i ∈ range nu, uc i • u i) (∑ i ∈ range nu, uc i • u i) = 8 * ∑ i ∈ range nu, urow i
  refine (regular_molecule _ _ _).groundEnergy_lt (φ := ∑ g ∈ range nu, uc g • u g)
    ((smoothable_pauli 2).admits (F.1.sum (fun g h => t g (mem_range.1 h)) _) fun i j a b x => by
      --> i j : Fin 4;  a : i ≠ j;  b : ↑i < 2 ↔ ↑j < 2;  x : Fin 4 → Space
      --> ⊢ (∑ g ∈ range nu, uc g • u g) (x ∘ ⇑(Equiv.swap i j)) = -(∑ g ∈ range nu, uc g • u g) x
      simp only [u, Finset.sum_apply, Pi.smul_apply, Pi.add_apply, pauli_antisym 2 _ i j a b x, ← neg_add, smul_neg, sum_neg_distrib]) ?_
  --> ⊢ (molecule 4 2 nuclei).energy (∑ g ∈ range nu, uc g • u g) < uE * ∫ (x : Config 4), (∑ g ∈ range nu, uc g • u g) x ^ 2
  have : ∑ g ∈ range nu, urow g < 0 := by simpa using H.2.1
  simp only [← form_self, sq]; unfold QU at x; /-> x : form (molecule 4 2 nuclei) (∑ i ∈ range nu, uc i • u i) (∑ i ∈ range nu, uc i • u i) - uE * ∫ (x : Config 4), (∑ i ∈ range nu, uc i • u i) x * (∑ i ∈ range nu, uc i • u i) x = 8 * ∑ i ∈ range nu, urow i  ⊢ form (molecule 4 2 nuclei) (∑ g ∈ range nu, uc g • u g) (∑ g ∈ range nu, uc g • u g) < uE * ∫ (x : Config 4), (∑ g ∈ range nu, uc g • u g) x * (∑ g ∈ range nu, uc g • u g) x -/ linarith
end LN
end
end

-- Module Main
def Main.Facts : Prop :=
  (((-(49.9391708 : ℝ)) ≤ ((Numerics.«gp» (4 : ℕ)) + (10 : ℝ))) ∧ ((Numerics.«uE») ≤ (-(49.9258980 : ℝ)))) ∧
  True
theorem Facts.Gau (h : _root_.Facts) : Gau.Facts :=
  ⟨h.1, h.2.1, h.2.2.1, h.2.2.2.1, trivial⟩
theorem Facts.One (h : _root_.Facts) : One.Facts :=
  ⟨h.2.2.2.2.1, h.2.2.2.2.2.1, h.2.2.2.2.2.2.1, h.2.2.2.2.2.2.2.1, trivial⟩
theorem Facts.Two (h : _root_.Facts) : Two.Facts :=
  ⟨h.2.2.2.2.2.2.2.2.1, h.2.2.2.2.2.2.2.2.2.1, h.2.2.2.2.2.2.2.2.2.2.1, trivial⟩
theorem Facts.Cov (h : _root_.Facts) : Cov.Facts :=
  ⟨h.2.2.2.2.2.2.2.2.2.2.2.1, trivial⟩
theorem Facts.Low (h : _root_.Facts) : Low.Facts := …  -- left out, as it's much like another proof
theorem Facts.Upp (h : _root_.Facts) : Upp.Facts :=
  ⟨h.2.2.2.2.2.2.2.2.2.2.2.2.2.2.2.2.2.2.2.1, h.2.2.2.2.2.2.2.2.2.2.2.2.2.2.2.2.2.2.2.2.1, h.2.2.2.2.2.2.2.2.2.2.2.2.2.2.2.2.2.2.2.2.2.1, trivial⟩
theorem Facts.Main (h : _root_.Facts) : Main.Facts :=
  ⟨h.2.2.2.2.2.2.2.2.2.2.2.2.2.2.2.2.2.2.2.2.2.2.1, trivial⟩
section
theorem main : Facts → Claim (-49.9391708) ∧ ¬Claim (-49.9258980) := fun h => by
  --> ⊢ Claim (-49.9391708) ∧ ¬Claim (-49.9258980)
  have : Fact Gau.Facts := ⟨h.Gau⟩
  have : Fact One.Facts := ⟨h.One⟩
  have : Fact Two.Facts := ⟨h.Two⟩
  have a := LN.lower h.Low h.Cov
  --> a : Claim (Numerics.gp 4 + 10)
  have b := LN.upper h.Upp
  --> b : quantity < Numerics.uE
  obtain ⟨c, d⟩ := h.Main.1
  --> c : -49.9391708 ≤ Numerics.gp 4 + 10;  d : Numerics.uE ≤ -49.9258980
  unfold Claim at *
  --> a : Numerics.gp 4 + 10 ≤ quantity  ⊢ -49.9391708 ≤ quantity ∧ ¬-49.9258980 ≤ quantity
  constructor <;> linarith
end
```
